# Energy of the cluster C₂H₂Li₂ with every distance scaled by about 0.85: bounds proved in Lean

## Problem

I want rigorous lower and upper bounds on the ground-state energy of the cluster C₂H₂Li₂ with every distance scaled by about 0.85, in hartree. It has 20 electrons, whose total spin is free. The Hamiltonian is the nonrelativistic Coulomb one, with fixed point nuclei, and the energy includes their repulsion. The Lean file below gives their positions in bohr.

## Result

The exact value is between -115.820 and -91.175. The bounds differ by 21% of the size of the lower one.

## The claim in Lean 4

```lean
import Mathlib

open MeasureTheory

abbrev Space := EuclideanSpace ℝ (Fin 3)

/-- `N` quantum particles: their masses, their potential energy, and a condition on their wave function. -/
structure Particles (N : ℕ) where
  mass : Fin N → ℝ
  potential : (Fin N → Space) → ℝ
  Allowed : ((Fin N → Space) → ℝ) → Prop

def Particles.IsState {N : ℕ} (S : Particles N) (ψ : (Fin N → Space) → ℝ) : Prop :=
  ContDiff ℝ (⊤ : ℕ∞) ψ ∧ HasCompactSupport ψ ∧ S.Allowed ψ ∧ ∫ x, ψ x ^ 2 = 1

noncomputable def kinetic {N : ℕ} (mass : Fin N → ℝ) (ψ : (Fin N → Space) → ℝ)
    (x : Fin N → Space) : ℝ :=
  ∑ i, ∑ k, fderiv ℝ ψ x (Pi.single i (EuclideanSpace.single k 1)) ^ 2 / (2 * mass i)

noncomputable def Particles.energy {N : ℕ} (S : Particles N) (ψ : (Fin N → Space) → ℝ) : ℝ :=
  ∫ x, (kinetic S.mass ψ x + S.potential x * ψ x ^ 2)

noncomputable def Particles.groundEnergy {N : ℕ} (S : Particles N) : ℝ :=
  sInf (S.energy '' {ψ | S.IsState ψ})

/-- The Pauli principle for electrons, of which the first `up` have spin up and the rest spin down. -/
def Pauli {N : ℕ} (up : ℕ) (ψ : (Fin N → Space) → ℝ) : Prop :=
  ∀ i j : Fin N, i ≠ j → (i.val < up ↔ j.val < up) → ∀ x, ψ (x ∘ Equiv.swap i j) = -ψ x

/-- The Coulomb energy of electrons at `x`, among nuclei given as (charge, position). -/
noncomputable def coulomb {N : ℕ} (nuclei : List (ℝ × Space)) (x : Fin N → Space) : ℝ :=
  ∑ i, ((∑ j ∈ Finset.Iio i, 1 / ‖x i - x j‖) - (nuclei.map fun n => n.1 / ‖x i - n.2‖).sum)

/-- The Coulomb repulsion of the nuclei, with each pair counted once. -/
noncomputable def nuclearRepulsion : List (ℝ × Space) → ℝ
  | [] => 0
  | n :: rest => (rest.map fun m => n.1 * m.1 / ‖n.2 - m.2‖).sum + nuclearRepulsion rest

/-- `N` electrons, `up` of them with spin up, among fixed nuclei. -/
noncomputable def molecule (N up : ℕ) (nuclei : List (ℝ × Space)) : Particles N where
  mass _ := 1
  potential x := coulomb nuclei x + nuclearRepulsion nuclei
  Allowed := Pauli up

/-- The same particles, with a further condition on their wave function. -/
def Particles.restrict {N : ℕ} (S : Particles N) (P : ((Fin N → Space) → ℝ) → Prop) : Particles N :=
  { S with Allowed := fun ψ => S.Allowed ψ ∧ P ψ }

/-- The same particles, with `V` added to their potential energy. -/
def Particles.perturb {N : ℕ} (S : Particles N) (V : (Fin N → Space) → ℝ) : Particles N :=
  { S with potential := fun x => S.potential x + V x }

/-- The energy levels, by the min-max principle. They are counted from 0, with multiplicity. -/
noncomputable def Particles.level {N : ℕ} (S : Particles N) (k : ℕ) : ℝ :=
  sInf {E | ∃ ψ : Fin (k + 1) → (Fin N → Space) → ℝ, ∀ c : Fin (k + 1) → ℝ, ∑ a, c a ^ 2 = 1 →
    S.IsState (∑ a, c a • ψ a) ∧ S.energy (∑ a, c a • ψ a) ≤ E}

noncomputable def mean {N : ℕ} (f ψ : (Fin N → Space) → ℝ) : ℝ :=
  ∫ x, f x * ψ x ^ 2

/-- The value of `A` in the ground state, or its least value if there are several: the lower limit of
`A ψ` as the energy of `ψ` tends to the lowest. -/
noncomputable def Particles.groundValue {N : ℕ} (S : Particles N) (A : ((Fin N → Space) → ℝ) → ℝ) : ℝ :=
  sSup {a | ∃ ε > 0, ∀ ψ, S.IsState ψ → S.energy ψ ≤ S.groundEnergy + ε → a ≤ A ψ}

noncomputable def nuclei : List (ℝ × Space) :=
  [(6, !₂[0.007, -0.493, -0.407]), (6, !₂[-0.005, -0.634, 1.736]), (3, !₂[-0.012, 0.192, -3.472]),
   (3, !₂[0.008, 2.461, 0.321]), (1, !₂[-0.017, 0.877, 2.744]), (1, !₂[0.016, -2.076, -1.259])]

noncomputable def quantity : ℝ :=
  (molecule 20 10 nuclei).groundEnergy

def Claim (bound : ℝ) : Prop :=
  bound ≤ quantity
```

## Numerical facts

These assertions were checked in ball arithmetic. The proof assumes them, as the proposition `Facts` about exact real numbers, with their definitions in the namespace `Numerics`. A body of `...` stands for an array in the certificate.

```python
bits = 64
def nW()->Nat: ...
def cl(i:Nat)->Nat: ...
def wa(i:Nat)->Nat: ...
def xx(i:Nat,k:Nat)->Real: ...
def lb(j:Nat,k:Nat)->Real: ...
def lq(j:Nat,A:Nat,k:Nat)->Real: ...
def th(j:Nat)->Real: ...
def k0(A:Nat)->Real: ...
def de()->Real: ...
def mu(i:Nat)->Real: ...
def CC(i:Nat,j:Nat)->Real: ...
def CL(i:Nat,j:Nat)->Real: ...
def CH(i:Nat,j:Nat)->Real: ...
nw=nW()
def la(i:Nat)->Real: ...
@table(1810)
def al(i:Nat)->Real:
    return exp(la(cl(i)))
def lw(i:Nat)->Real: ...
@table(nw)
def wc(i:Nat)->Real:
    return exp(lw(i))
def lga(i:Nat)->Real: ...
@table(8)
def ga(i:Nat)->Real:
    return exp(lga(i))
def lgc(i:Nat)->Real: ...
@table(8)
def gc(i:Nat)->Real:
    return exp(lgc(i))
def lea(i:Nat)->Real: ...
@table(12)
def ea(i:Nat)->Real:
    return exp(lea(i))
def lec(i:Nat)->Real: ...
@table(12)
def ec(i:Nat)->Real:
    return exp(lec(i))
def lna(i:Nat)->Real: ...
@table(55)
def na(i:Nat)->Real:
    return exp(lna(i))
def lnc(i:Nat)->Real: ...
@table(55)
def nc(i:Nat)->Real:
    return exp(lnc(i))
def ls(i:Nat)->Real: ...
@table(31)
def sa(i:Nat)->Real:
    return exp(ls(i))
def lsw(i:Nat)->Real: ...
@table(31)
def sw(i:Nat)->Real:
    return exp(lsw(i))
def nuc(A:Nat,k:Nat)->Real:
    return ((0.007 if k==0 else -0.493 if k==1 else -0.407) if A==0 else (-0.005 if k==0 else -0.634 if k==1 else 1.736) if A==1 else (-0.012 if k==0 else 0.192 if k==1 else -3.472) if A==2 else (0.008 if k==0 else 2.461 if k==1 else 0.321) if A==3 else (-0.017 if k==0 else 0.877 if k==1 else 2.744) if A==4 else (0.016 if k==0 else -2.076 if k==1 else -1.259))
def ZZ(A:Nat)->Real:
    return 6.0 if A<2 else 3.0 if A<4 else 1.0
@table(31,7)
def sb(j:Nat,k:Nat)->Real:
    return exp(lb(j,k))
@table(31,6,7)
def qq(j:Nat,A:Nat,k:Nat)->Real:
    return exp(lq(j,A,k))
def XX(i:Nat,k:Nat)->Real:
    return nuc(wa(i),k) if i<nw else xx(i,k)
@table(1810,1810)
def dd(i:Nat,j:Nat)->Real:
    return sum((XX(i,k)-XX(j,k))**2 for k in range(3))
@table(6,6)
def dn(i:Nat,j:Nat)->Real:
    return sum((nuc(i,k)-nuc(j,k))**2 for k in range(3))
def NN(p:Real)->Real:
    return sqrt(pi/p)**3
def ov(a:Real,b:Real,d:Real)->Real:
    return NN(a+b)*exp(-(a*b/(a+b))*d)
def tri(a:Real,b:Real,c:Real,x:Real,y:Real,z:Real)->Real:
    s=a+b+c
    return NN(s)*exp(-(a*b*x+a*c*y+b*c*z)/s)
def ltr(a:Real,b:Real,c:Real,x:Real,y:Real,z:Real)->Real:
    s=a+b+c
    return tri(a,b,c,x,y,z)*(4*a**2*((b*x+c*y)/s-(a*b*x+a*c*y+b*c*z)/s**2+3/(2*s))-6*a)
def l1(a:Real,b:Real,d:Real)->Real:
    u=a*b/(a+b)
    return ov(a,b,d)*(4*u**2*d-6*u)
def l2(a:Real,b:Real,d:Real)->Real:
    u=a*b/(a+b)
    return ov(a,b,d)*(4*u**2*(15-20*u*d+4*u**2*d**2))
def two(a:Real,s:Real,b:Real,d:Real)->Real:
    return NN(s+b)*ov(a,s*b/(s+b),d)
def cyc(a:Real,b:Real,c:Real,s:Real,t:Real,u:Real,x:Real,y:Real,z:Real)->Real:
    p=t+c+u
    v=t*c/p
    w=s+t*u/p
    q=b+v+w
    return NN(p)*NN(q)*exp(-(b*v/q)*z)*tri(a,b*w/q,v*w/q+c*u/p,x,y,z)
@table(124001)
def gr(i:Nat)->Real:
    return 0.00000000001*1.0004**i
def fn(x:Real)->Real:
    return sum(nc(j)*exp(-na(j)*x) for j in range(55))
def fs(x:Real)->Real:
    return sum(sw(j)*ov(sa(j),sa(j),x) for j in range(31))
def fe(x:Real)->Real:
    return sum(ec(j)*exp(-ea(j)*x) for j in range(12))
def ph(j:Nat,A:Nat,x:Real)->Real:
    return sum(qq(j,A,k)*ov(sa(j),sb(j,k),x) for k in range(7))
def fu(A:Nat,x:Real)->Real:
    return sum((wc(i)*exp(-al(i)*x) if wa(i)==A else 0) for i in range(nw))+sum(sw(j)*max(ph(j,A,x)-th(j),0) for j in range(31))
assert all(fn(gr(i))<=1/sqrt(gr(i+1)) for i in range(124000)) and all(1<=na(j)*gr(123999) for j in range(55)) and fn(0.0)<=1/sqrt(gr(0))
assert all(fs(gr(i))<=1/sqrt(gr(i+1)) for i in range(124000)) and all(1<=sa(j)*sa(j)/(sa(j)+sa(j))*gr(123999) for j in range(31)) and fs(0.0)<=1/sqrt(gr(0))
assert all(1/sqrt(gr(i))<=fe(gr(i+1))+0.03+0.000004/gr(i+1) for i in range(124000)) and 1*sqrt(gr(0))<=0.000004 and 1/sqrt(gr(124000))<=0.03
assert all(all(ZZ(A)/sqrt(gr(i))<=fu(A,gr(i+1))+k0(A)+0.00002*ZZ(A)/gr(i+1) for i in range(124000)) and ZZ(A)*sqrt(gr(0))<=0.00002*ZZ(A) and ZZ(A)/sqrt(gr(124000))<=k0(A) for A in range(6))
assert all(wa(i)<6 for i in range(nw)) and all(0<=th(j) and th(j)<=NN(sa(j)+sa(j))/2 for j in range(31))
def fg(x:Real)->Real:
    return sum(gc(j)*NN(ga(j))*exp(-(1/ga(j))*x) for j in range(8))
assert all(1/(1.9936*gr(i)+0.93)<=fg(gr(i+1))+de() for i in range(124000)) and 1/0.93<=fg(gr(0))+de() and 1/(1.9936*gr(124000)+0.93)<=de() and 0<=de() and de()*sum(wc(i) for i in range(nw))<=0.01
def SS(i:Nat,j:Nat)->Real:
    return ov(al(i),al(j),dd(i,j))
def LL(i:Nat,j:Nat)->Real:
    return l1(al(i),al(j),dd(i,j))
def WW(i:Nat,j:Nat)->Real:
    return sum(wc(k)*tri(al(i),al(j),al(k),dd(i,j),dd(i,k),dd(j,k)) for k in range(nw))
def LW(i:Nat,j:Nat)->Real:
    return sum(wc(k)*ltr(al(i),al(j),al(k),dd(i,j),dd(i,k),dd(j,k)) for k in range(nw))
@table(1810,1810)
def ad(i:Nat,j:Nat)->Real:
    return al(i)*al(j)*dd(i,j)
def four(i:Nat,j:Nat,k:Nat,l:Nat)->Real:
    s=al(i)+al(j)+al(k)+al(l)
    return NN(s)*exp(-(ad(i,j)+ad(i,k)+ad(i,l)+ad(j,k)+ad(j,l)+ad(k,l))/s)
def W2(i:Nat,j:Nat)->Real:
    return sum(wc(k)*sum(wc(l)*four(i,j,k,l) for l in range(nw)) for k in range(nw))
def FF(i:Nat,j:Nat)->Real:
    return 0.4984**2*l2(al(i),al(j),dd(i,j))+0.93**2*SS(i,j)+W2(i,j)-0.4984*0.93*(LL(i,j)+LL(j,i))+0.4984*(LW(i,j)+LW(j,i))-1.86*WW(i,j)
@table(170,170)
def AM(i:Nat,j:Nat)->Real:
    return -0.4984*LL(800+i,800+j)+0.93*SS(800+i,800+j)-WW(800+i,800+j)
@table(170,170)
def F1(i:Nat,j:Nat)->Real:
    return FF(800+i,800+j) if j<=i else 0
def FM(i:Nat,j:Nat)->Real:
    return F1(i,j) if j<=i else F1(j,i)
@table(4,4)
def AU(i:Nat,j:Nat)->Real:
    return sum(CL(i,k)*sum(CL(j,l)*AM(k,l) for l in range(170)) for k in range(170))
assert psd(4,lambda i,j:-AU(i,j)-(1 if i==j else 0))
def FU(i:Nat)->Real:
    return sum(CL(i,k)*sum(CL(i,l)*FM(k,l) for l in range(170)) for k in range(170))
def DD(j:Nat)->Real:
    return sum(qq(j,m,k)*sum(qq(j,n,l)*ov(sb(j,k),sb(j,l),dn(m,n)) for l in range(7)) for m in range(6) for n in range(6) for k in range(7))
rep=sum((ZZ(i)*ZZ(j)/sqrt(dn(i,j)) if i<j else 0) for i in range(6) for j in range(6))
cst=sum(sw(j)*(DD(j)/2+20*(NN(sa(j)+sa(j))/2-th(j))) for j in range(31))+20*sum(k0(A) for A in range(6))
low=rep-cst-18.6-2*sum(show(FU(i)) for i in range(4))
assert -115.820<=show(low)
@table(70,70)
def SH(i:Nat,j:Nat)->Real:
    return SS(1200+i,1200+j)
@table(10,70)
def GS(i:Nat,m:Nat)->Real:
    return CH(i,m)-sum(sum(GS(j,k)*sum(CH(i,l)*SH(k,l) for l in range(70)) for k in range(70))/sum(GS(j,k)*sum(GS(j,l)*SH(k,l) for l in range(70)) for k in range(70))*GS(j,m) for j in range(i))
@table(10)
def GN(i:Nat)->Real:
    return sum(GS(i,k)*sum(GS(i,l)*SH(k,l) for l in range(70)) for k in range(70))
assert all(0<GN(i) for i in range(10))
def CO(i:Nat,k:Nat)->Real:
    return 1/sqrt(GN(i))*GS(i,k)
@table(70,70)
def PP(k:Nat,l:Nat)->Real:
    return sum(CO(i,k)*CO(i,l) for i in range(10))
@table(70,70)
def pa(i:Nat,j:Nat)->Real:
    return al(1200+i)+al(1200+j)
@table(70,70)
def pk(i:Nat,j:Nat)->Real:
    return exp(-(al(1200+i)*al(1200+j)/pa(i,j))*dd(1200+i,1200+j))
@table(70,70,3)
def px(i:Nat,j:Nat,k:Nat)->Real:
    return (al(1200+i)*XX(1200+i,k)+al(1200+j)*XX(1200+j,k))/pa(i,j)
def eri(i:Nat,j:Nat,k:Nat,l:Nat)->Real:
    d=sum((px(i,j,m)-px(k,l,m))**2 for m in range(3))
    return pk(i,j)*pk(k,l)*sum(ec(n)*two(pa(i,j),ea(n),pa(k,l),d) for n in range(12))
def att(i:Nat,j:Nat)->Real:
    return sum(ZZ(A)*sum(nc(n)*(pk(i,j)*ov(pa(i,j),na(n),sum((px(i,j,m)-nuc(A,m))**2 for m in range(3)))) for n in range(55)) for A in range(6))
E1=sum(PP(i,j)*(-0.500152*LL(1200+i,1200+j)-att(i,j)) for i in range(70) for j in range(70))
E2=sum((2*(PP(i,j)*PP(k,l))-PP(i,k)*PP(j,l))*eri(i,j,k,l) for i in range(70) for j in range(70) for k in range(70) for l in range(70))
upp=2*E1+E2+(rep+5.7)
assert show(upp)< -91.175
@table(540,540)
def BM(i:Nat,j:Nat)->Real:
    return sum(gc(k)*two(al(1270+i),ga(k),al(1270+j),dd(1270+i,1270+j)) for k in range(8))
@table(42,8)
def cb(i:Nat,k:Nat)->Real:
    return ga(k)*exp(la(i))/(ga(k)+exp(la(i)))
@table(1810,8)
def ca(i:Nat,k:Nat)->Real:
    return ga(k)*al(i)/(ga(k)+al(i))
@table(1810,8)
def cz(i:Nat,k:Nat)->Real:
    return gc(k)*NN(ga(k)+al(i))
@table(42,42,8,8,nw)
def T0(i:Nat,j:Nat,k:Nat,l:Nat,m:Nat)->Real:
    a=cb(i,k)
    b=cb(j,l)
    c=al(m)
    return wc(m)*NN(a+b+c)
@table(42,42,8,8,nw)
def T1(i:Nat,j:Nat,k:Nat,l:Nat,m:Nat)->Real:
    a=cb(i,k)
    b=cb(j,l)
    c=al(m)
    return -(a*b)/(a+b+c)
@table(42,42,8,8,nw)
def T2(i:Nat,j:Nat,k:Nat,l:Nat,m:Nat)->Real:
    a=cb(i,k)
    b=cb(j,l)
    c=al(m)
    return -(a*c)/(a+b+c)
@table(42,42,8,8,nw)
def T3(i:Nat,j:Nat,k:Nat,l:Nat,m:Nat)->Real:
    a=cb(i,k)
    b=cb(j,l)
    c=al(m)
    return -(b*c)/(a+b+c)
def Q0(i:Nat,j:Nat)->Real:
    u=cl(i)
    v=cl(j)
    return sum(cz(i,k)*sum(cz(j,l)*sum(T0(u,v,k,l,m)*exp(T1(u,v,k,l,m)*dd(i,j)+T2(u,v,k,l,m)*dd(i,m)+T3(u,v,k,l,m)*dd(j,m)) for m in range(nw)) for l in range(8)) for k in range(8))
@table(540,540)
def Q1(i:Nat,j:Nat)->Real:
    return Q0(1270+i,1270+j) if j<=i else 0
def QM(i:Nat,j:Nat)->Real:
    return Q1(i,j) if j<=i else Q1(j,i)
@table(530,540)
def B2(j:Nat,k:Nat)->Real:
    return sum(CC(j,l)*BM(k,l) for l in range(540))
@table(530,540)
def Q2(j:Nat,k:Nat)->Real:
    return sum(CC(j,l)*QM(k,l) for l in range(540))
def B3(i:Nat,j:Nat)->Real:
    return sum(CC(i,k)*B2(j,k) for k in range(540))
def Q3(i:Nat,j:Nat)->Real:
    return sum(CC(i,k)*Q2(j,k) for k in range(540))
assert psd(530,lambda i,j:(1 if i==j else 0)-B3(i,j))
assert psd(530,lambda i,j:Q3(i,j)-(mu(i) if i==j else 0))
pi3=pi**3
def cy2(a:Real,b:Real,c:Real,s:Real,t:Real,u:Real,x:Real,y:Real,z:Real)->Real:
    p=t+c+u
    v=t*c/p
    w=s+t*u/p
    q=b+v+w
    f=b*w/q
    h=v*w/q+c*u/p
    r=a+f+h
    o=pi3/(p*q*r)
    return o*sqrt(o)*exp(-(b*v/q*z+(a*(f*x+h*y)+f*h*z)/r))
TR=sum(wc(i)*sum(wc(j)*gc(l)*sum(wc(k)*gc(n)*sum(gc(m)*cy2(al(i),al(j),al(k),ga(l),ga(m),ga(n),dd(i,j),dd(i,k),dd(j,k)) for m in range(8)) for k in range(nw) for n in range(8)) for j in range(nw) for l in range(8)) for i in range(nw))
assert all(0<mu(i) and all(mu(i)<=mu(j) for j in range(i)) for i in range(530)) and TR<sum((0.99 if i==4 else mu(i))**3 for i in range(530))
```

The certificate's arrays, by value or by size: nW = 65; la: 1312; xx: 1810 × 3; wa: 65; lw: 65; lga: 8; lgc: 8; lea: 12; lec: 12; lna: 55; lnc: 55; ls: 31; lsw: 31; lb: 31 × 7; lq: 31 × 6 × 7; th: 31; k0 = [0.004353147564001678, 0.00433867301919538, 0.0025074878235026824, 0.0025242069390657954, 0.0001, 0.0001]; de = 3.2333427470014416e-08; mu: 530; CC: 530 × 540; CL: 4 × 170; CH: 10 × 70; cl: 1810.

The calls to `show` printed:

```text
[0.9342786179181245403437515 +/- 3.77e-15]
[0.9546924518443195470905616 +/- 3.23e-15]
[9.755675945301812060535263 +/- 1.64e-14]
[9.775743318542123160876101 +/- 1.61e-14]
[-115.8191930722506678141936 +/- 7.99e-14]
[-91.22698720660297767165448 +/- 0.0482]
```

## Proof

Comments that start with `-->` or `/->` are Lean's own output: what is new in the first goal and its hypotheses before the next tactic, apart from very long entries. In them, … is a subterm that hasn't changed since that goal or hypothesis was last shown.

```lean
noncomputable section
open MeasureTheory Finset Numerics
set_option maxHeartbeats 1000000
section
variable {X : Type*} [MeasureSpace X] {f h : X → ℝ} {a b : ℝ}
structure HI (f : X → ℝ) (a : ℝ) : Prop where
  i : Integrable f
  e : ∫ x, f x = a
lemma HI.add (p : HI f a) (q : HI h b) : HI (fun x => f x+h x) (a+b) := ⟨p.i.add q.i, by rw [integral_add p.i q.i,p.e,q.e]⟩
lemma HI.sub (p : HI f a) (q : HI h b) : HI (fun x => f x-h x) (a-b) := ⟨p.i.sub q.i, by rw [integral_sub p.i q.i,p.e,q.e]⟩
lemma HI.mul (p : HI f a) (c : ℝ) : HI (fun x => c*f x) (c*a) := ⟨p.i.const_mul c, by rw [integral_const_mul,p.e]⟩
lemma HI.sum {I : Type*} (s : Finset I) {f : I → X → ℝ} {a : I → ℝ} (p : ∀ i∈s, HI (f i) (a i)) : HI (fun x => ∑ i∈s, f i x) (∑ i∈s, a i) :=
  ⟨integrable_finset_sum _ fun i h => (p i h).i, by rw [integral_finset_sum _ fun i h => (p i h).i]; exact sum_congr rfl fun i h => (p i h).e⟩
lemma HI.c (p : HI f a) (q : ∀ x, h x=f x) (r : b=a) : HI h b := by rwa [funext q,r]
lemma HI.le (p : HI f a) (q : HI h b) (r : ∀ᵐ x, f x ≤ h x) : a ≤ b := by rw [←p.e,←q.e]; exact integral_mono_ae p.i q.i r
lemma HI.nn (p : HI f a) (r : ∀ x, 0 ≤ f x) : 0 ≤ a := p.e ▸ integral_nonneg r
lemma hi (p : Integrable f) : HI f (∫ x, f x) := ⟨p,rfl⟩
end
abbrev S := SchwartzMap Space ℝ
def d2 (x y : Space) : ℝ := ‖x-y‖^2
lemma d2s (x y) : d2 x y = ∑ k, (x k-y k)^2 := by simp [d2,EuclideanSpace.norm_sq_eq]
lemma d2e (x y) : d2 x y = (x 0-y 0)^2+(x 1-y 1)^2+(x 2-y 2)^2 := by rw [d2s,Fin.sum_univ_three]
lemma d2c (x y) : d2 x y=d2 y x := by simp [d2,norm_sub_rev]
def g (a : ℝ) (A x : Space) := Real.exp (-a*d2 x A)
lemma gsy (a A x) : g a A x=g a x A := by rw [g,g,d2c]
lemma gpos (a A x) : 0<g a A x := Real.exp_pos _
lemma gle {a} (h : 0<a) (A x) : g a A x ≤ 1 := by
  rw [g,Real.exp_le_one_iff,d2]; /-> ⊢ -a * ‖x - A‖ ^ 2 ≤ 0 -/ nlinarith [sq_nonneg ‖x-A‖]
lemma gex {a} (ha : 0<a) : ∃ f : S, ∀ x, f x=Real.exp (-a*‖x‖^2) := …  -- left out, as it's proved elsewhere
def gs (a : ℝ) (A : Space) : S := if h : 0<a then SchwartzMap.compSubConstCLM ℝ A (gex h).choose else 0
lemma gsa {a} (h : 0<a) (A x) : gs a A x=g a A x := by rw [gs,dif_pos h]; /-> ⊢ ((SchwartzMap.compSubConstCLM ℝ A) ⋯.choose) x = g a A x -/ exact (gex h).choose_spec (x-A)
def ml : S →ₗ[ℝ] S →L[ℝ] S := SchwartzMap.pairing (ContinuousLinearMap.mul ℝ ℝ)
@[simp] lemma mla (f h x) : ml f h x=f x*h x := rfl
@[simp] lemma sma {I} (s : Finset I) (f : I → S) (x) : (∑ i∈s, f i) x=∑ i∈s, f i x := by
  classical
  induction s using Finset.induction <;> simp [*]
def ip : S →ₗ[ℝ] S →ₗ[ℝ] ℝ := LinearMap.mk₂ ℝ (fun f h => SchwartzMap.integralCLM ℝ volume (ml f h)) (by intros; simp only [map_add,ContinuousLinearMap.add_apply]) (by simp) (by intros; simp only [map_add]) (by simp)
lemma ipe (f h) : ip f h=∫ x, f x*h x := rfl
lemma iph (f h : S) : HI (fun x => f x*h x) (ip f h) := ⟨(ml f h).integrable,rfl⟩
lemma ipc (f h) : ip f h=ip h f := by simp [ipe,mul_comm]
lemma ipm (w f h) : ip (ml w f) h=ip f (ml w h) := by simp only [ipe,mla]; congr 1; ext; /-> x✝ : Space  ⊢ w x✝ * f x✝ * h x✝ = f x✝ * (w x✝ * h x✝) -/ ring
def ek (k : Fin 3) : Space := EuclideanSpace.single k 1
def D (k : Fin 3) : S →L[ℝ] S := LineDeriv.lineDerivOpCLM ℝ S (ek k)
lemma Da (k f x) : D k f x=fderiv ℝ f x (ek k) := rfl
lemma ipD (k f h) : ip f (D k h)= -ip (D k f) h := SchwartzMap.integral_mul_lineDerivOp_right_eq_neg_left f h _
def lap : S →L[ℝ] S := ∑ k, (D k).comp (D k)
lemma ipl (f h) : ip f (lap h)= -∑ k, ip (D k f) (D k h) := by simp [lap,ipD _ f]
lemma ipls (f h) : ip f (lap h)=ip (lap f) h := by rw [ipc _ h,ipl,ipl]; /-> ⊢ -∑ k, (ip ((D k) f)) ((D k) h) = -∑ k, (ip ((D k) h)) ((D k) f) -/ simp only [ipc]
lemma fdl {E} [NormedAddCommGroup E] [NormedSpace ℝ E] {f : E → ℝ} {x v a} (h : DifferentiableAt ℝ f x) (p : HasDerivAt (fun t : ℝ => f (x+t•v)) a 0) : fderiv ℝ f x v=a := HasDerivAt.unique (h.hasFDerivAt.hasLineDerivAt v) p
lemma cod (x A : Space) (k) : HasDerivAt (fun t : ℝ => (x+t•ek k) k-A k) 1 0 := (((hasDerivAt_id (0:ℝ)).const_add (x k)).sub_const (A k)).congr_of_eventuallyEq (.of_forall fun t => by simp [ek])
lemma d2d (x A k) : HasDerivAt (fun t : ℝ => d2 (x+t•ek k) A) (2*(x k-A k)) 0 := by
  have := ((((hasDerivAt_id' (0:ℝ)).smul_const (ek k)).const_add x).sub_const A).norm_sq
  --> this : HasDerivAt (fun x_1 => ‖x + x_1 • ek k - A‖ ^ 2) (2 * inner ℝ (x + 0 • ek k - A) (1 • ek k)) 0
  exact this.congr_deriv (by simp [ek,EuclideanSpace.inner_single_right])
lemma lapg {a} (h : 0<a) (A x) : lap (gs a A) x=(4*a^2*d2 x A-6*a)*g a A x := by
  have p (x k) := ((d2d x A k).const_mul (-a)).exp
  --> p : ∀ (x : Space) (k : Fin 3), HasDerivAt (fun x_1 => Real.exp (-a * d2 (x + x_1 • ek k) A)) (Real.exp (-a * d2 (x + 0 • ek k) A) * (-a * (2 * (x.ofLp k - A.ofLp k)))) 0
  have q (k x) : D k (gs a A) x= -2*a*(x k-A k)*g a A x := by
    apply fdl (gs a A).differentiableAt; simp only [gsa h]; /-> ⊢ HasDerivAt (fun t => g a A (x + t • ek k)) (-2 * a * (x.ofLp k - A.ofLp k) * g a A x) 0 -/ exact (p x k).congr_deriv (by simp [g]; /-> ⊢ Real.exp (-(a * d2 x A)) * (a * (2 * (x.ofLp k - A.ofLp k))) = 2 * a * (x.ofLp k - A.ofLp k) * Real.exp (-(a * d2 x A)) -/ ring)
  have r (k) : D k (D k (gs a A)) x=(4*a^2*(x k-A k)^2-2*a)*g a A x := by
    apply fdl (D k (gs a A)).differentiableAt; simp only [q]; /-> ⊢ HasDerivAt (fun t => -2 * a * ((x + t • ek k).ofLp k - A.ofLp k) * g a A (x + t • ek k)) (… * g a A x) 0 -/ exact (((cod x A k).const_mul (-2*a)).mul (p x k)).congr_deriv (by simp [g]; /-> ⊢ -(2 * a * Real.exp (-(a * d2 x A))) + 2 * a * (x.ofLp k - A.ofLp k) * (Real.exp (-(a * d2 x A)) * (a * (2 * (x.ofLp k - A.ofLp k)))) = … * Real.exp (-(a * d2 x A)) -/ ring)
  simp [lap,Fin.sum_univ_three,r,d2e]; /-> ⊢ (4 * a ^ 2 * (x.ofLp 0 - A.ofLp 0) ^ 2 - 2 * a) * g a A x + (4 * a ^ 2 * (x.ofLp 1 - A.ofLp 1) ^ 2 - 2 * a) * g a A x + (4 * a ^ 2 * (x.ofLp 2 - A.ofLp 2) ^ 2 - 2 * a) * g a A x = (4 * a ^ 2 * ((x.ofLp 0 - A.ofLp 0) ^ 2 + (x.ofLp 1 - A.ofLp 1) ^ 2 + (x.ofLp 2 - A.ofLp 2) ^ 2) - 6 * a) * g a A x -/ ring
lemma gi {a} (h : 0<a) (A) : HI (g a A) (NN a) := by
  refine ⟨by rw [←funext (gsa h A)]; exact (gs a A).integrable,?_⟩
  --> ⊢ ∫ (x : Space), g a A x = NN a
  refine (integral_sub_right_eq_self (fun x : Space => Real.exp (-a*‖x‖^2)) A).trans ?_
  --> ⊢ ∫ (x : Space), Real.exp (-a * ‖x‖ ^ 2) ∂volume = NN a
  rw [GaussianFourier.integral_rexp_neg_mul_sq_norm h,NN,Real.sqrt_eq_rpow,←Real.rpow_natCast,←Real.rpow_mul (by positivity)]; /-> ⊢ (Real.pi / a) ^ (↑(Module.finrank ℝ Space) / 2) = (Real.pi / a) ^ (1 / 2 * ↑3) -/ norm_num
def mid (a b : ℝ) (A B : Space) : Space := WithLp.toLp 2 fun k => (a*A k+b*B k)/(a+b)
lemma gg {a b} (h : 0<a+b) (A B x) : g a A x*g b B x=g (a*b/(a+b)) B A*g (a+b) (mid a b A B) x := by
  simp only [g,←Real.exp_add,d2e,mid]; congr 1; field_simp; ring
lemma ovi {a b} (ha : 0<a) (hb : 0<b) (A B) : HI (fun x => g a A x*g b B x) (ov a b (d2 A B)) :=
  ((gi (add_pos ha hb) _).mul _).c (gg (add_pos ha hb) A B) (mul_comm _ _)
lemma ovg (a b A B) : ov a b (d2 A B)=NN (a+b)*g (a*b/(a+b)) B A := rfl
lemma ggg {a b c} (ha : 0<a) (hb : 0<b) (hc : 0<c) (A B C x) : g a A x*g b B x*g c C x=Real.exp (-(a*b*d2 A B+a*c*d2 A C+b*c*d2 B C)/(a+b+c))*g (a+b+c) (mid (a+b) c (mid a b A B) C) x := by
  simp only [g,←Real.exp_add,d2e,mid]; congr 1; field_simp; ring
lemma trii {a b c} (ha : 0<a) (hb : 0<b) (hc : 0<c) (A B C) : HI (fun x => g a A x*g b B x*g c C x) (tri a b c (d2 A B) (d2 A C) (d2 B C)) :=
  ((gi (by positivity) _).mul _).c (ggg ha hb hc A B C) (mul_comm _ _)
lemma mom {p : ℝ} (h : 0<p) (a b u v A B : ℝ) : HI (fun t : ℝ => (a*(t+A)^2+u)*(b*(t+B)^2+v)*Real.exp (-p*t^2)) (√(Real.pi/p)*((a*(A^2+1/(2*p))+u)*(b*(B^2+1/(2*p))+v)+a*b*(1/(2*p^2)+2*A*B/p))) := by
  have I (n : ℕ) : Integrable fun t : ℝ => t^n*Real.exp (-p*t^2) := by
    simpa using integrable_rpow_mul_exp_neg_mul_sq h (s:=n) (by linarith [n.cast_nonneg (α:=ℝ)])
  obtain ⟨m,H⟩ : ∃ m : ℕ → ℝ, ∀ n, HI (fun t : ℝ => t^n*Real.exp (-p*t^2)) (m n) := ⟨_,fun n => hi (I n)⟩
  have r (n) : m (n+1)=n*m (n-1)/(2*p) := by
    have q := ((H (n-1)).mul n).sub ((H (n+1)).mul (2*p))
    --> q : HI (fun x => ↑n * (x ^ (n - 1) * Real.exp (-p * x ^ 2)) - 2 * p * (x ^ (n + 1) * Real.exp (-p * x ^ 2))) (↑n * m (n - 1) - 2 * p * m (n + 1))
    have := integral_eq_zero_of_hasDerivAt_of_integrable (fun t => ((hasDerivAt_pow n t).mul ((hasDerivAt_pow 2 t).const_mul (-p)).exp).congr_deriv (by norm_num; ring)) q.i (I n)
    --> this : ∫ (x : ℝ), ↑n * (x ^ (n - 1) * Real.exp (-p * x ^ 2)) - 2 * p * (x ^ (n + 1) * Real.exp (-p * x ^ 2)) = 0
    rw [q.e] at this; field_simp; /-> this : ↑n * m (n - 1) - 2 * p * m (n + 1) = 0  ⊢ m (n + 1) * 2 * p = ↑n * m (n - 1) -/ linarith
  have z : m 0=√(Real.pi/p) := by rw [←(H 0).e]; /-> ⊢ ∫ (x : ℝ), x ^ 0 * Real.exp (-p * x ^ 2) = √(Real.pi / p) -/ simpa using integral_gaussian p
  refine ((((((H 4).mul (a*b)).add ((H 3).mul (2*a*b*(A+B)))).add ((H 2).mul (a*(b*B^2+v)+b*(a*A^2+u)+4*a*b*A*B))).add ((H 1).mul (2*a*A*(b*B^2+v)+2*b*B*(a*A^2+u)))).add ((H 0).mul ((a*A^2+u)*(b*B^2+v)))).c (fun t => by ring) ?_
  --> ⊢ √(Real.pi / p) * … = a * b * m 4 + 2 * a * b * (A + B) * m 3 + (a * (b * B ^ 2 + v) + b * (a * A ^ 2 + u) + 4 * a * b * A * B) * m 2 + (2 * a * A * (b * B ^ 2 + v) + 2 * b * B * (a * A ^ 2 + u)) * m 1 + (a * A ^ 2 + u) * (b * B ^ 2 + v) * m 0
  rw [←z]; norm_num [r 3,r 2,r 1,r 0]; /-> ⊢ m 0 * ((a * (A ^ 2 + p⁻¹ * (1 / 2)) + u) * (b * (B ^ 2 + p⁻¹ * (1 / 2)) + v) + a * b * ((p ^ 2)⁻¹ * (1 / 2) + 2 * A * B / p)) = a * b * (3 * (m 0 / (2 * p)) / (2 * p)) + … * (m 0 / (2 * p)) + … -/ ring
lemma Ji {p} (h : 0<p) (a b u v : ℝ) (A B P) : HI (fun x => (a*d2 x A-u)*(b*d2 x B-v)*g p P x) (NN p*((a*(d2 P A+3/(2*p))-u)*(b*(d2 P B+3/(2*p))-v)+a*b*(3/(2*p^2)+(d2 P A+d2 P B-d2 A B)/p))) := by
  have pr {f : Fin 3 → ℝ → ℝ} {c : Fin 3 → ℝ} (H : ∀ k, HI (f k) (c k)) : HI (fun x : Space => ∏ k, f k (x k-P k)) (∏ k, c k) := by
    have m := EuclideanSpace.volume_preserving_symm_measurableEquiv_toLp (Fin 3)
    --> m : MeasurePreserving (⇑(MeasurableEquiv.toLp 2 (Fin 3 → ℝ)).symm) volume volume
    have i : Integrable fun x : Space => ∏ k, f k (x k) := m.integrable_comp_of_integrable (Integrable.fintype_prod fun k => (H k).i)
    refine ⟨i.comp_sub_right P,(integral_sub_right_eq_self (fun x : Space => ∏ k, f k (x k)) P).trans ((m.integral_comp' (fun x => ∏ k, f k (x k))).trans ?_)⟩
    --> ⊢ ∫ (y : Fin 3 → ℝ), ∏ k, f k (y k) ∂volume = ∏ k, c k
    rw [integral_fintype_prod_volume_eq_prod]; /-> ⊢ ∏ i, ∫ (x : ℝ), f i x = ∏ k, c k -/ simp only [(H _).e]
  refine (HI.sum univ fun (i : Fin 3) _ => HI.sum univ fun (j : Fin 3) _ => pr fun k => mom h (if k=i then a else 0) (if k=j then b else 0) (if k=i then -u/3 else 1) (if k=j then -v/3 else 1) (P k-A k) (P k-B k)).c (fun x => ?_) ?_
  --> x : Space
  --> ⊢ … = ∑ i, ∑ i_1, ∏ k, ((if k = i then a else 0) * (x.ofLp k - P.ofLp k + (P.ofLp k - A.ofLp k)) ^ 2 + if k = i then -u / 3 else 1) * ((if k = i_1 then b else 0) * (x.ofLp k - P.ofLp k + (P.ofLp k - B.ofLp k)) ^ 2 + if k = i_1 then -v / 3 else 1) * Real.exp (-p * (x.ofLp k - P.ofLp k) ^ 2)
  · rw [g,d2s x P,mul_sum,Real.exp_sum]; simp only [Fin.sum_univ_three,Fin.prod_univ_three,d2e,Fin.reduceEq,reduceIte]; ring
  --> ⊢ NN p * … = ∑ i, ∑ i_1, ∏ k, √(Real.pi / p) * (((if k = i then a else 0) * ((P.ofLp k - A.ofLp k) ^ 2 + 1 / (2 * p)) + if k = i then -u / 3 else 1) * ((if k = i_1 then b else 0) * ((P.ofLp k - B.ofLp k) ^ 2 + 1 / (2 * p)) + if k = i_1 then -v / 3 else 1) + ((if k = i then a else 0) * if k = i_1 then b else 0) * (1 / (2 * p ^ 2) + 2 * (P.ofLp k - A.ofLp k) * (P.ofLp k - B.ofLp k) / p))
  · simp only [NN,Fin.sum_univ_three,Fin.prod_univ_three,d2e,Fin.reduceEq,reduceIte]; ring
section
variable {a b c : ℝ} (ha : 0<a) (hb : 0<b) (hc : 0<c) (A B C : Space)
include ha hb
lemma l0i : ip (gs a A) (gs b B)=ov a b (d2 A B) := by simp only [ipe,gsa ha,gsa hb,(ovi ha hb A B).e]
lemma l1i : ip (lap (gs a A)) (gs b B)=l1 a b (d2 A B) := by
  refine (((Ji (add_pos ha hb) (4*a^2) 0 (6*a) (-1) A B (mid a b A B)).mul (g (a*b/(a+b)) B A)).c (fun x => ?_) ?_).e
  --> x : Space
  --> ⊢ ((ml (lap (gs a A))) (gs b B)) x = g (a * b / (a + b)) B A * ((4 * a ^ 2 * d2 x A - 6 * a) * (0 * d2 x B - -1) * g (a + b) (mid a b A B) x)
  · rw [mla,lapg ha,gsa hb,mul_assoc _ (g _ _ _),gg (add_pos ha hb)]; /-> ⊢ (4 * a ^ 2 * d2 x A - 6 * a) * (g (a * b / (a + b)) B A * g (a + b) (mid a b A B) x) = … -/ ring
  --> ⊢ l1 a b (d2 A B) = g (a * b / (a + b)) B A * (NN (a + b) * ((4 * a ^ 2 * (d2 (mid a b A B) A + 3 / (2 * (a + b))) - 6 * a) * (0 * (d2 (mid a b A B) B + 3 / (2 * (a + b))) - -1) + 4 * a ^ 2 * 0 * (3 / (2 * (a + b) ^ 2) + (d2 (mid a b A B) A + d2 (mid a b A B) B - d2 A B) / (a + b))))
  · simp only [l1,ovg]; simp only [d2e,mid]; field_simp; ring
lemma l2i : ip (lap (gs a A)) (lap (gs b B))=l2 a b (d2 A B) := by
  refine (((Ji (add_pos ha hb) (4*a^2) (4*b^2) (6*a) (6*b) A B (mid a b A B)).mul (g (a*b/(a+b)) B A)).c (fun x => ?_) ?_).e
  --> x : Space
  --> ⊢ ((ml (lap (gs a A))) (lap (gs b B))) x = g (a * b / (a + b)) B A * ((4 * a ^ 2 * d2 x A - 6 * a) * (4 * b ^ 2 * d2 x B - 6 * b) * g (a + b) (mid a b A B) x)
  · rw [mla,lapg ha,lapg hb,mul_mul_mul_comm,gg (add_pos ha hb)]; /-> ⊢ … * (g (a * b / (a + b)) B A * g (a + b) (mid a b A B) x) = g (a * b / (a + b)) B A * ((4 * a ^ 2 * d2 x A - 6 * a) * (4 * b ^ 2 * d2 x B - 6 * b) * g (a + b) (mid a b A B) x) -/ ring
  --> ⊢ l2 a b (d2 A B) = g (a * b / (a + b)) B A * (NN (a + b) * ((4 * a ^ 2 * (d2 (mid a b A B) A + 3 / (2 * (a + b))) - 6 * a) * (4 * b ^ 2 * (d2 (mid a b A B) B + 3 / (2 * (a + b))) - 6 * b) + 4 * a ^ 2 * (4 * b ^ 2) * (3 / (2 * (a + b) ^ 2) + (d2 (mid a b A B) A + d2 (mid a b A B) B - d2 A B) / (a + b))))
  · have p : d2 (mid a b A B) A=(b/(a+b))^2*d2 A B := by simp only [d2e,mid]; field_simp; /-> ⊢ (a * A.ofLp 0 + b * B.ofLp 0 - A.ofLp 0 * (a + b)) ^ 2 + (a * A.ofLp 1 + b * B.ofLp 1 - (a + b) * A.ofLp 1) ^ 2 + (a * A.ofLp 2 + b * B.ofLp 2 - (a + b) * A.ofLp 2) ^ 2 = b ^ 2 * ((A.ofLp 0 - B.ofLp 0) ^ 2 + (A.ofLp 1 - B.ofLp 1) ^ 2 + (A.ofLp 2 - B.ofLp 2) ^ 2) -/ ring
    have q : d2 (mid a b A B) B=(a/(a+b))^2*d2 A B := by simp only [d2e,mid]; field_simp; /-> ⊢ (a * A.ofLp 0 + b * B.ofLp 0 - B.ofLp 0 * (a + b)) ^ 2 + (a * A.ofLp 1 + b * B.ofLp 1 - (a + b) * B.ofLp 1) ^ 2 + (a * A.ofLp 2 + b * B.ofLp 2 - (a + b) * B.ofLp 2) ^ 2 = a ^ 2 * ((A.ofLp 0 - B.ofLp 0) ^ 2 + (A.ofLp 1 - B.ofLp 1) ^ 2 + (A.ofLp 2 - B.ofLp 2) ^ 2) -/ ring
    simp only [l2,ovg,p,q]; field_simp; /-> ⊢ a * b * NN (a + b) * g (a * b / (a + b)) B A * 4 * ((a + b) * ((a + b) * 15 - a * b * 20 * d2 A B) + a ^ 2 * b ^ 2 * 4 * d2 A B ^ 2) * 2 ^ 2 = NN (a + b) * g (a * b / (a + b)) B A * ((a * 4 * (b ^ 2 * d2 A B * 2 + (a + b) * 3) - (a + b) ^ 2 * 2 * 6) * (b * 4 * (a ^ 2 * d2 A B * 2 + (a + b) * 3) - (a + b) ^ 2 * 2 * 6) + a * b * (a + b) * 4 ^ 2 * 2 * ((a + b) * 3 + d2 A B * 2 * (b ^ 2 + a ^ 2 - (a + b) ^ 2))) -/ ring
include hc
lemma lti : ip (lap (gs a A)) (ml (gs c C) (gs b B))=ltr a b c (d2 A B) (d2 A C) (d2 B C) := by
  refine (((Ji (add_pos (add_pos ha hb) hc) (4*a^2) 0 (6*a) (-1) A B (mid (a+b) c (mid a b A B) C)).mul (Real.exp (-(a*b*d2 A B+a*c*d2 A C+b*c*d2 B C)/(a+b+c)))).c (fun x => ?_) ?_).e
  --> x : Space
  --> ⊢ ((ml (lap (gs a A))) ((ml (gs c C)) (gs b B))) x = Real.exp (-(a * b * d2 A B + a * c * d2 A C + b * c * d2 B C) / (a + b + c)) * ((4 * a ^ 2 * d2 x A - 6 * a) * (0 * d2 x B - -1) * g (a + b + c) (mid (a + b) c (mid a b A B) C) x)
  · simp only [mla,lapg ha,gsa hb,gsa hc]; /-> ⊢ (4 * a ^ 2 * d2 x A - 6 * a) * g a A x * (g c C x * g b B x) = … -/ linear_combination (4*a^2*d2 x A-6*a)*ggg ha hb hc A B C x
  --> ⊢ … = Real.exp (-(a * b * d2 A B + a * c * d2 A C + b * c * d2 B C) / (a + b + c)) * (NN (a + b + c) * ((4 * a ^ 2 * (d2 (mid (a + b) c (mid a b A B) C) A + 3 / (2 * (a + b + c))) - 6 * a) * (0 * (d2 (mid (a + b) c (mid a b A B) C) B + 3 / (2 * (a + b + c))) - -1) + 4 * a ^ 2 * 0 * (3 / (2 * (a + b + c) ^ 2) + (d2 (mid (a + b) c (mid a b A B) C) A + d2 (mid (a + b) c (mid a b A B) C) B - d2 A B) / (a + b + c))))
  · simp only [ltr,tri,mul_zero,zero_mul]; generalize Real.exp _=E; simp only [d2e,mid]; field_simp; /-> E : ℝ  ⊢ (long) -/ ring
lemma l3i : ip (gs a A) (ml (gs c C) (gs b B))=tri a b c (d2 A B) (d2 A C) (d2 B C) :=
  ((trii ha hb hc A B C).c (fun x => by simp only [mla,gsa ha,gsa hb,gsa hc]; ring) rfl).e
lemma l4i {e} (he : 0<e) (E) : ip (ml (gs c C) (gs a A)) (ml (gs e E) (gs b B))=NN (a+b+c+e)*Real.exp (-(a*b*d2 A B+a*c*d2 A C+a*e*d2 A E+b*c*d2 B C+b*e*d2 B E+c*e*d2 C E)/(a+b+c+e)) := by
  refine (((gi (a:=a+b+c+e) (by positivity) (mid (a+b) (c+e) (mid a b A B) (mid c e C E))).mul _).c (fun x => ?_) (mul_comm _ _)).e
  --> x : Space
  --> ⊢ ((ml ((ml (gs c C)) (gs a A))) ((ml (gs e E)) (gs b B))) x = … * g (a + b + c + e) (mid (a + b) (c + e) (mid a b A B) (mid c e C E)) x
  simp only [mla,gsa ha,gsa hb,gsa hc,gsa he,g,←Real.exp_add,d2e,mid]; congr 1; field_simp; ring
end
open FourierTransform
def cx : S →L[ℝ] SchwartzMap Space ℂ := SchwartzMap.postcompCLM Complex.ofRealCLM
@[simp] lemma cxa (f x) : cx f x=(f x:ℂ) := rfl
def cv : S →ₗ[ℝ] S →ₗ[ℝ] S := LinearMap.mk₂ ℝ (fun k f => SchwartzMap.postcompCLM Complex.reCLM (SchwartzMap.convolution (ContinuousLinearMap.mul ℂ ℂ) (cx f) (cx k))) (by simp) (by simp) (by simp) (by simp)
lemma cv0 (k f : S) (x) : SchwartzMap.convolution (ContinuousLinearMap.mul ℂ ℂ) (cx f) (cx k) x=((∫ y, k (x-y)*f y : ℝ):ℂ) := by
  rw [SchwartzMap.convolution_apply,←integral_complex_ofReal]; /-> ⊢ MeasureTheory.convolution (⇑(cx f)) (⇑(cx k)) (ContinuousLinearMap.mul ℂ ℂ) volume x = ∫ (x_1 : Space), ↑(k (x - x_1) * f x_1) -/ simp [MeasureTheory.convolution,mul_comm]
lemma cva (k f x) : cv k f x=∫ y, k (x-y)*f y := congrArg Complex.re (cv0 k f x)
def ft (f : S) : SchwartzMap Space ℂ := 𝓕 (cx f)
lemma ftc (k f p) : ft (cv k f) p=ft f p*ft k p := by
  have : cx (cv k f)=SchwartzMap.convolution (ContinuousLinearMap.mul ℂ ℂ) (cx f) (cx k) := by ext x; /-> x : Space  ⊢ (cx ((cv k) f)) x = (((SchwartzMap.convolution (ContinuousLinearMap.mul ℂ ℂ)) (cx f)) (cx k)) x -/ rw [cv0,cxa,cva]
  rw [ft,this,SchwartzMap.fourier_convolution]; /-> ⊢ (((SchwartzMap.pairing (ContinuousLinearMap.mul ℂ ℂ)) (𝓕 (cx f))) (𝓕 (cx k))) p = (ft f) p * (ft k) p -/ rfl
lemma pla (f h) : HI (fun p => (inner ℂ (ft f p) (ft h p)).re) (ip f h) := by
  have i : Integrable fun p => inner ℂ (ft f p) (ft h p) := (SchwartzMap.pairing (ContinuousLinearMap.mul ℝ ℂ) (ft h) (SchwartzMap.postcompCLM Complex.conjCLE.toContinuousLinearMap (ft f))).integrable
  refine ⟨i.re,(integral_re i).trans ?_⟩
  --> ⊢ RCLike.re (∫ (x : Space), inner ℂ ((ft f) x) ((ft h) x)) = (ip f) h
  rw [ft,ft,SchwartzMap.integral_inner_fourier_fourier]
  --> ⊢ RCLike.re (∫ (x : Space), inner ℂ ((cx f) x) ((cx h) x)) = (ip f) h
  have this (x : Space) : inner ℂ (cx f x) (cx h x)=((f x*h x:ℝ):ℂ) := by simp [mul_comm]
  simp only [this,integral_complex_ofReal]; /-> ⊢ RCLike.re ↑(∫ (x : Space), f x * h x) = (ip f) h -/ rfl
lemma ftD (k f p) : ft (D k f) p=2*Real.pi*Complex.I*(p k*ft f p) := …  -- left out, as it's proved elsewhere
lemma ftg {a} (h : 0<a) (p) : ft (gs a 0) p=((NN a*Real.exp (-(1/a)*(Real.pi^2*‖p‖^2)):ℝ):ℂ) := by
  have : ⇑(cx (gs a 0))=fun v : Space => Complex.exp (-(a:ℂ)*‖v‖^2) := by ext; /-> ⊢ (cx (gs a 0)) x✝ = Complex.exp (-↑a * ↑‖x✝‖ ^ 2) -/ simp [gsa h,g,d2]
  rw [ft,SchwartzMap.fourier_coe,this,fourier_gaussian_innerProductSpace (by simpa),NN,Real.sqrt_eq_rpow,←Real.rpow_natCast,←Real.rpow_mul (by positivity),Complex.ofReal_mul,Complex.ofReal_cpow (by positivity)]
  --> ⊢ (↑Real.pi / ↑a) ^ (↑(Module.finrank ℝ Space) / 2) * Complex.exp (-↑Real.pi ^ 2 * ↑‖p‖ ^ 2 / ↑a) = ↑(Real.pi / a) ^ ↑(1 / 2 * ↑3) * ↑(Real.exp …)
  push_cast; congr 2
  --> ⊢ ↑(Module.finrank ℝ Space) / 2 = 1 / 2 * 3
  · norm_num
  --> ⊢ -↑Real.pi ^ 2 * ↑‖p‖ ^ 2 / ↑a = -(1 / ↑a) * (↑Real.pi ^ 2 * ↑‖p‖ ^ 2)
  · ring
lemma green (K : S) (m : Space → ℝ) (hm : ∀ p, ft K p=m p) (δ : ℝ) (h0 : ∀ p, 0 < m p) (h1 : ∀ p, 1/(1.9936*(Real.pi^2*‖p‖^2)+0.93) ≤ m p+δ) :
    (∀ f h, ip f (cv K h)=ip h (cv K f)) ∧ (∀ f, 0 ≤ ip f (cv K f)) ∧ (∀ f, ip f (cv K f)=0 → f=0) ∧ ∀ f u, 2*ip u f ≤ 0.4984*∑ k, ip (D k u) (D k u)+0.93*ip u u+(ip f (cv K f)+δ*ip f f) := by
  have q (f) : HI (fun p => m p*Complex.normSq (ft f p)) (ip f (cv K f)) := (pla f (cv K f)).c (fun p => by simp [ftc,hm,Complex.normSq_apply]; ring) rfl
  have n (f p) := mul_nonneg (h0 p).le (Complex.normSq_nonneg (ft f p))
  --> n : ∀ (f : S) (p : Space), 0 ≤ m p * Complex.normSq ((ft f) p)
  refine ⟨fun f h => ?_,fun f => (q f).nn (n f),fun f h => ?_,fun f u => ?_⟩
  --> f h : S  ⊢ (ip f) ((cv K) h) = (ip h) ((cv K) f)
  · rw [←(pla _ _).e,←(pla _ _).e]; congr 1; ext p; simp [ftc,hm]; /-> p : Space  ⊢ ((ft h) p).re * m p * ((ft f) p).re + ((ft h) p).im * m p * ((ft f) p).im = ((ft f) p).re * m p * ((ft h) p).re + ((ft f) p).im * m p * ((ft h) p).im -/ ring
  --> f : S;  h : (ip f) ((cv K) f) = 0  ⊢ f = 0
  · have := (integral_eq_zero_iff_of_nonneg (n f) (q f).i).1 ((q f).e.trans h)
    --> this : (fun i => m i * Complex.normSq ((ft f) i)) =ᵐ[volume] 0
    have z : ⇑(ft f)=0 := ((ft f).continuous.ae_eq_iff_eq volume continuous_zero).1 (this.mono fun p hp => by simpa [(h0 p).ne'] using hp)
    have z : ft f=0 := DFunLike.coe_injective z
    have z : cx f=0 := by simpa [ft] using congrArg (fun u : SchwartzMap Space ℂ => 𝓕⁻ u) z
    ext x; /-> x : Space  ⊢ f x = 0 x -/ simpa using congrArg (· x) z
  --> f u : S
  · refine ((pla u f).mul 2).le ((((HI.sum _ fun k _ => pla _ _).mul _).add ((pla _ _).mul _)).add ((q f).add ((pla _ _).mul _))) (.of_forall fun p => ?_)
    --> p : Space
    --> ⊢ 2 * (inner ℂ ((ft u) p) ((ft f) p)).re ≤ 0.4984 * ∑ i, (inner ℂ ((ft ((D i) u)) p) ((ft ((D i) u)) p)).re + 0.93 * (inner ℂ ((ft u) p) ((ft u) p)).re + (m p * Complex.normSq ((ft f) p) + δ * (inner ℂ ((ft f) p) ((ft f) p)).re)
    have A (H t a b : ℝ) (h : 0<H) (h' : 1/H ≤ t) : 2*a*b ≤ H*a^2+t*b^2 := by
      rw [div_le_iff₀ h] at h'; apply le_of_mul_le_mul_left _ h; /-> h' : 1 ≤ t * H  ⊢ H * (2 * a * b) ≤ H * (H * a ^ 2 + t * b ^ 2) -/ nlinarith [sq_nonneg (H*a-b),mul_le_mul_of_nonneg_right h' (sq_nonneg b)]
    have a := A _ _ (ft u p).re (ft f p).re (by positivity) (h1 p)
    --> a : 2 * ((ft u) p).re * ((ft f) p).re ≤ (1.9936 * (Real.pi ^ 2 * ‖p‖ ^ 2) + 0.93) * ((ft u) p).re ^ 2 + (m p + δ) * ((ft f) p).re ^ 2
    have b := A _ _ (ft u p).im (ft f p).im (by positivity) (h1 p)
    --> b : 2 * ((ft u) p).im * ((ft f) p).im ≤ (1.9936 * (Real.pi ^ 2 * ‖p‖ ^ 2) + 0.93) * ((ft u) p).im ^ 2 + (m p + δ) * ((ft f) p).im ^ 2
    have r (x y : ℂ) : (inner ℂ x y).re=x.re*y.re+x.im*y.im := by simp [mul_comm]
    simp only [r]
    --> ⊢ 2 * (((ft u) p).re * ((ft f) p).re + ((ft u) p).im * ((ft f) p).im) ≤ 0.4984 * ∑ x, (((ft ((D x) u)) p).re * ((ft ((D x) u)) p).re + ((ft ((D x) u)) p).im * ((ft ((D x) u)) p).im) + 0.93 * (((ft u) p).re * ((ft u) p).re + ((ft u) p).im * ((ft u) p).im) + (m p * Complex.normSq ((ft f) p) + δ * (((ft f) p).re * ((ft f) p).re + ((ft f) p).im * ((ft f) p).im))
    simp [EuclideanSpace.norm_sq_eq,Fin.sum_univ_three,ftD,Complex.normSq_apply] at a b ⊢
    --> a : 2 * ((ft u) p).re * ((ft f) p).re ≤ (1.9936 * (Real.pi ^ 2 * (p.ofLp 0 ^ 2 + p.ofLp 1 ^ 2 + p.ofLp 2 ^ 2)) + 0.93) * ((ft u) p).re ^ 2 + (m p + δ) * ((ft f) p).re ^ 2
    --> b : 2 * ((ft u) p).im * ((ft f) p).im ≤ (1.9936 * (Real.pi ^ 2 * (p.ofLp 0 ^ 2 + p.ofLp 1 ^ 2 + p.ofLp 2 ^ 2)) + 0.93) * ((ft u) p).im ^ 2 + (m p + δ) * ((ft f) p).im ^ 2
    --> ⊢ (long)
    linarith
lemma gsub (a x y) : g a 0 (x-y)=g a x y := by simp [g,d2,norm_sub_rev]
lemma cvg {a b} (ha : 0<a) (hb : 0<b) (B) : cv (gs a 0) (gs b B)=NN (a+b)•gs (a*b/(a+b)) B := by
  ext x; /-> x : Space  ⊢ ((cv (gs a 0)) (gs b B)) x = (NN (a + b) • gs (a * b / (a + b)) B) x -/ simp only [cva,gsa ha,gsa hb,gsub,(ovi ha hb _ _).e,ovg,SchwartzMap.smul_apply,gsa (show 0<a*b/(a+b) by positivity),smul_eq_mul]
lemma cyci {a b c s t u} (ha : 0<a) (hb : 0<b) (hc : 0<c) (hs : 0<s) (ht : 0<t) (hu : 0<u) (A B C) :
    HI (fun x => g a A x*ip (ml (gs b B) (gs s x)) (cv (gs t 0) (ml (gs c C) (gs u x)))) (cyc a b c s t u (d2 A B) (d2 A C) (d2 B C)) := by
  unfold cyc; extract_lets p v w q
  --> p v w q : ℝ
  --> ⊢ HI … (NN p * NN q * Real.exp (-(b * v / q) * d2 B C) * tri a (b * w / q) (v * w / q + c * u / p) (d2 A B) (d2 A C) (d2 B C))
  have hp : 0<p := by positivity
  have hv : 0<v := by positivity
  have hw : 0<w := by positivity
  have hq : 0<q := by positivity
  refine ((trii ha (by positivity) (by positivity) A B C).mul _).c (fun x => ?_) rfl
  --> x : Space  ⊢ … = … * (g a A x * g (b * w / q) B x * g (v * w / q + c * u / p) C x)
  have e (y) : cv (gs t 0) (ml (gs c C) (gs u x)) y=tri t c u (d2 y C) (d2 y x) (d2 C x) := by
    simp only [cva,mla,gsa ht,gsa hc,gsa hu,gsub,←mul_assoc,(trii ht hc hu _ _ _).e]
  have f := (trii hb hv hw B C x).mul (NN p*g (c*u/p) x C)
  --> f : HI (fun x_1 => NN p * g (c * u / p) x C * (g b B x_1 * g v C x_1 * g w x x_1)) (NN p * g (c * u / p) x C * tri b v w (d2 B C) (d2 B x) (d2 C x))
  have : ip (ml (gs b B) (gs s x)) (cv (gs t 0) (ml (gs c C) (gs u x)))=_ := (f.c (fun y => by
    --> y : Space
    --> ⊢ ((ml ((ml (gs b B)) (gs s x))) …) y = NN p * g (c * u / p) x C * (g b B y * g v C y * g w x y)
    simp only [mla,e,gsa hb,gsa hs,tri,g]; rw [mul_left_comm]; simp only [mul_assoc,←Real.exp_add]; congr 2; simp only [v,w,p]; ring) rfl).e
  --> this : (ip ((ml (gs b B)) (gs s x))) ((cv (gs t 0)) ((ml (gs c C)) (gs u x))) = NN p * g (c * u / p) x C * tri b v w (d2 B C) (d2 B x) (d2 C x)
  rw [this]; simp only [tri,g,d2c _ x]; simp only [mul_assoc,mul_left_comm (Real.exp _) (NN _),←Real.exp_add]; congr 3; simp only [q]; /-> ⊢ -a * d2 x A + (-(c * u / p) * d2 x C + -(b * (v * d2 B C) + b * (w * d2 x B) + v * (w * d2 x C)) / (b + v + w)) = -(b * v / (b + v + w)) * d2 B C + (-a * d2 x A + -(b * w / (b + v + w)) * d2 x B + -(v * w / (b + v + w) + c * u / p) * d2 x C) -/ ring
section
variable {V : Type} [NormedAddCommGroup V] [InnerProductSpace ℝ V]
def Big {V : Type} [AddCommGroup V] [Module ℝ V] (B Q : V → ℝ) {k} (v : Fin k → V) (t : ℝ) := ∀ c : Fin k → ℝ, c≠0 → 0<Q (∑ i, c i•v i) ∧ t*B (∑ i, c i•v i) ≤ Q (∑ i, c i•v i)
lemma minmax [FiniteDimensional ℝ V] (T : V →ₗ[ℝ] V) (h : T.IsSymmetric) {k} (v : Fin (k+1) → V) (t) (H : Big (fun x => inner ℝ x x) (fun x => inner ℝ (T x) x) v t) : ∃ p : k< Module.finrank ℝ V, t ≤ h.eigenvalues rfl ⟨k,p⟩ := by
  let b := h.eigenvectorBasis rfl
  let L : (Fin (k+1) → ℝ) →ₗ[ℝ] (Fin k → ℝ) := LinearMap.pi fun j => if p : j.1< Module.finrank ℝ V then (innerₗ V (b ⟨j,p⟩)).comp (Fintype.linearCombination ℝ v) else 0
  obtain ⟨c,hc,c0⟩ := (Submodule.ne_bot_iff _).1 (LinearMap.ker_ne_bot_of_finrank_lt (f:=L) (by simp))
  --> c : Fin (k + 1) → ℝ;  hc : c ∈ L.ker;  c0 : c ≠ 0
  obtain ⟨p,q⟩ := H c c0
  --> p : 0 < (fun x => inner ℝ (T x) x) (∑ i, c i • v i)
  --> q : t * (fun x => inner ℝ x x) (∑ i, c i • v i) ≤ (fun x => inner ℝ (T x) x) (∑ i, c i • v i)
  have z (j : Fin _) (hj : j.1<k) : inner ℝ (b j) (∑ i, c i•v i)=0 := by
    have := congrFun (LinearMap.mem_ker.1 hc) ⟨j,hj⟩
    --> this : L c ⟨↑j, hj⟩ = 0 ⟨↑j, hj⟩
    simp only [L,LinearMap.pi_apply,dif_pos j.2] at this; /-> this : ((innerₗ V) (b ⟨↑j, ⋯⟩) ∘ₗ Fintype.linearCombination ℝ v) c = 0 ⟨↑j, hj⟩ -/ exact this
  generalize ∑ i, c i•v i=x at p q z
  --> x : V;  p : 0 < (fun x => inner ℝ (T x) x) x
  --> q : t * (fun x => inner ℝ x x) x ≤ (fun x => inner ℝ (T x) x) x
  --> z : ∀ (j : Fin (Module.finrank ℝ V)), ↑j < k → inner ℝ (b j) x = 0
  dsimp only at p q
  --> p : 0 < inner ℝ (T x) x;  q : t * inner ℝ x x ≤ inner ℝ (T x) x
  have e (j) : inner ℝ (T x) (b j)=h.eigenvalues rfl j*inner ℝ (b j) x := by rw [h,h.apply_eigenvectorBasis,real_inner_smul_right,real_inner_comm]; /-> ⊢ ↑(h.eigenvalues ⋯ j) * inner ℝ ((h.eigenvectorBasis ⋯) j) x = h.eigenvalues ⋯ j * inner ℝ (b j) x -/ rfl
  rw [←b.sum_inner_mul_inner (T x)] at p q
  --> p : 0 < ∑ i, inner ℝ (T x) (b i) * inner ℝ (b i) x
  --> q : t * inner ℝ x x ≤ ∑ i, inner ℝ (T x) (b i) * inner ℝ (b i) x
  rw [←b.sum_inner_mul_inner x x,mul_sum] at q
  --> q : ∑ i, t * (inner ℝ x (b i) * inner ℝ (b i) x) ≤ ∑ i, inner ℝ (T x) (b i) * inner ℝ (b i) x
  obtain ⟨j,_,hj⟩ := exists_ne_zero_of_sum_ne_zero p.ne'
  --> j : Fin (Module.finrank ℝ V);  left✝ : j ∈ univ;  hj : inner ℝ (T x) (b j) * inner ℝ (b j) x ≠ 0
  by_contra! N
  --> N : ∀ (p : k < Module.finrank ℝ V), h.eigenvalues ⋯ ⟨k, p⟩ < t  ⊢ False
  have w (j) (hj : inner ℝ (b j) x≠0) : inner ℝ (T x) (b j)*inner ℝ (b j) x<t*(inner ℝ x (b j)*inner ℝ (b j) x) := by
    have a : k ≤ j.1 := not_lt.1 (mt (z j) hj)
    have := (h.eigenvalues_antitone rfl (show ⟨k,a.trans_lt j.2⟩ ≤ j from a)).trans_lt (N _)
    --> this : h.eigenvalues ⋯ j < t
    rw [e,real_inner_comm (b j) x]; /-> ⊢ h.eigenvalues ⋯ j * inner ℝ (b j) x * inner ℝ (b j) x < t * (inner ℝ (b j) x * inner ℝ (b j) x) -/ nlinarith [mul_self_pos.2 hj]
  refine q.not_gt (sum_lt_sum (fun i _ => ?_) ⟨j,mem_univ _,w j (right_ne_zero_of_mul hj)⟩)
  --> i : Fin (Module.finrank ℝ V);  x✝ : i ∈ univ
  --> ⊢ inner ℝ (T x) (b i) * inner ℝ (b i) x ≤ t * (inner ℝ x (b i) * inner ℝ (b i) x)
  by_cases a : inner ℝ (b i) x=0
  --> a : inner ℝ (b i) x = 0
  · simp [a]
  --> a : ¬inner ℝ (b i) x = 0
  · exact (w i a).le
lemma trace3 (T : V →ₗ[ℝ] V) (a : Space → V) (ev : V → Space → ℝ) (he : ∀ u x, ev (T u) x=inner ℝ u (a x)) (w : Space → ℝ) (hw : ∀ x, 0 ≤ w x)
    (H : ∀ u v, HI (fun x => w x*(ev u x*ev v x)) (inner ℝ (T u) v)) (tr) (ht : HI (fun x => w x*inner ℝ (a x) (a x)) tr)
    (M) (t : Fin M → ℝ) (t0 : ∀ k, 0 ≤ t k) (hv : ∀ k : Fin M, ∃ v : Fin (k+1) → V, Big (fun x => inner ℝ x x) (fun x => inner ℝ (T x) x) v (t k)) : ∑ k, t k^3 ≤ tr := by
  choose v hv using hv
  --> v : (k : Fin M) → Fin (↑k + 1) → V
  --> hv : ∀ (k : Fin M), Big (fun x => inner ℝ x x) (fun x => inner ℝ (T x) x) (v k) (t k)
  have sy : T.IsSymmetric := fun u v => by rw [real_inner_comm _ u,←(H u v).e,←(H v u).e]; /-> hv : ∀ (k : Fin M), Big (fun x => inner ℝ x x) (fun x => inner ℝ (T x) x) (v✝ k) (t k);  u v : V  ⊢ ∫ (x : Space), w x * (ev u x * ev v x) = ∫ (x : Space), w x * (ev v x * ev u x) -/ simp only [mul_comm]
  have ps (u) := (H u u).nn fun x => mul_nonneg (hw x) (mul_self_nonneg _)
  --> ps : ∀ (u : V), 0 ≤ inner ℝ (T u) u
  obtain ⟨E,fd,me⟩ : ∃ E : Submodule ℝ V, FiniteDimensional ℝ E ∧ ∀ k i, v k i∈E := ⟨.span ℝ (Set.range fun p : Σ k : Fin M, Fin (k+1) => v p.1 p.2),.span_of_finite ℝ (Set.finite_range _),fun k i => Submodule.subset_span ⟨⟨k,i⟩,rfl⟩⟩
  obtain ⟨U,hU⟩ : ∃ U : E →ₗ[ℝ] E, ∀ x y : E, inner ℝ (U x) y=inner ℝ (T x) (y:V) := ⟨E.orthogonalProjectionOnto.toLinearMap ∘ₗ T ∘ₗ E.subtype,by intro x y; /-> x y : ↥E  ⊢ inner ℝ ((↑E.orthogonalProjectionOnto ∘ₗ T ∘ₗ E.subtype) x) y = inner ℝ (T ↑x) ↑y -/ exact E.inner_orthogonalProjectionOnto_eq_of_mem_right y _⟩
  have s : U.IsSymmetric := fun x y => by rw [real_inner_comm _ x,hU,hU,sy,real_inner_comm]
  have mm (k : Fin M) := minmax U s (fun i => ⟨v k i,me k i⟩) (t k) fun c hc => by
    --> k : Fin M;  c : Fin (↑k + 1) → ℝ;  hc : c ≠ 0
    --> ⊢ 0 < (fun x => inner ℝ (U x) x) (∑ i, c i • (fun i => ⟨v k i, ⋯⟩) i) ∧ t k * (fun x => inner ℝ x x) (∑ i, c i • (fun i => ⟨v k i, ⋯⟩) i) ≤ (fun x => inner ℝ (U x) x) (∑ i, c i • (fun i => ⟨v k i, ⋯⟩) i)
    simp only [hU]; /-> ⊢ 0 < inner ℝ (T ↑(∑ x, c x • ⟨v k x, ⋯⟩)) ↑(∑ x, c x • ⟨v k x, ⋯⟩) ∧ t k * inner ℝ (∑ x, c x • ⟨v k x, ⋯⟩) (∑ x, c x • ⟨v k x, ⋯⟩) ≤ inner ℝ (T ↑(∑ x, c x • ⟨v k x, ⋯⟩)) ↑(∑ x, c x • ⟨v k x, ⋯⟩) -/ simpa only [Submodule.coe_inner,Submodule.coe_sum,Submodule.coe_smul] using hv k c hc
  --> mm : ∀ (k : Fin M), ∃ (p : ↑k < Module.finrank ℝ ↥E), t k ≤ s.eigenvalues ⋯ ⟨↑k, p⟩
  choose p hp using mm
  --> p : ∀ (k : Fin M), ↑k < Module.finrank ℝ ↥E;  hp : ∀ (k : Fin M), t k ≤ s.eigenvalues ⋯ ⟨↑k, ⋯⟩
  let b := fun j => (s.eigenvectorBasis rfl j:V)
  have ob : Orthonormal ℝ b := (s.eigenvectorBasis rfl).orthonormal.comp_linearIsometry E.subtypeₗᵢ
  have e (j) : inner ℝ (T (b j)) (b j)=s.eigenvalues rfl j := by
    rw [←hU,s.apply_eigenvectorBasis,real_inner_smul_left,real_inner_self_eq_norm_sq,(s.eigenvectorBasis rfl).orthonormal.1]; /-> ⊢ ↑(s.eigenvalues ⋯ j) * 1 ^ 2 = s.eigenvalues ⋯ j -/ simp
  generalize s.eigenvalues rfl=l at e hp
  --> l : Fin (Module.finrank ℝ ↥E) → ℝ
  --> e : ∀ (j : Fin (Module.finrank ℝ ↥E)), inner ℝ (T (b j)) (b j) = l j
  --> hp : ∀ (k : Fin M), t k ≤ l ⟨↑k, ⋯⟩
  have l0 (j) : 0 ≤ l j := e j ▸ ps _
  calc _ ≤ ∑ k : Fin M, l ⟨k,p k⟩^3 := sum_le_sum fun k _ => pow_le_pow_left₀ (t0 k) (hp k) 3
    _ ≤ ∑ j, l j^3 := by
      rw [←sum_image (f:=fun j => l j^3) (g:=fun k : Fin M => ⟨k,p k⟩) (fun a _ b _ h => Fin.ext (Fin.mk.inj h))]
      --> ⊢ ∑ x ∈ image (fun k => ⟨↑k, ⋯⟩) univ, l x ^ 3 ≤ ∑ j, l j ^ 3
      exact sum_le_univ_sum_of_nonneg fun j => pow_nonneg (l0 j) 3
    _ ≤ ∑ j, inner ℝ (T (T (b j))) (T (b j)) := sum_le_sum fun j _ => by
      --> j : Fin (Module.finrank ℝ ↥E);  x✝ : j ∈ univ  ⊢ l j ^ 3 ≤ inner ℝ (T (T (b j))) (T (b j))
      have A := ps (T (b j)-l j•b j)
      --> A : 0 ≤ inner ℝ (T (T (b j) - l j • b j)) (T (b j) - l j • b j)
      have B := real_inner_self_nonneg (x:=T (b j)-l j•b j)
      --> B : 0 ≤ inner ℝ (T (b j) - l j • b j) (T (b j) - l j • b j)
      have C : inner ℝ (b j) (b j)=1 := by simp [ob.1 j]
      simp only [map_sub,map_smul,inner_sub_left,inner_sub_right,real_inner_smul_left,real_inner_smul_right,sy (T (b j)) (b j),←sy (b j) (b j),e,C] at A B
      --> A : 0 ≤ inner ℝ (T (T (b j))) (T (b j)) - l j * inner ℝ (T (b j)) (T (b j)) - (l j * inner ℝ (T (b j)) (T (b j)) - l j * (l j * l j))
      --> B : 0 ≤ inner ℝ (T (b j)) (T (b j)) - l j * l j - (l j * l j - l j * (l j * 1))
      nlinarith [mul_nonneg (l0 j) B]
    _ ≤ tr := (HI.sum _ fun j _ => H _ _).le ht (.of_forall fun x => by
      --> x : Space  ⊢ ∑ i, w x * (ev (T (b i)) x * ev (T (b i)) x) ≤ w x * inner ℝ (a x) (a x)
      rw [←mul_sum]; apply mul_le_mul_of_nonneg_left _ (hw x)
      --> ⊢ ∑ i, ev (T (b i)) x * ev (T (b i)) x ≤ inner ℝ (a x) (a x)
      simpa [he,←sq] using ob.sum_inner_products_le (s:=univ) (a x))
end
lemma bil {I} (s : Finset I) (B : S →ₗ[ℝ] S →ₗ[ℝ] ℝ) (c d : I → ℝ) (u v : I → S) : B (∑ i∈s, c i•u i) (∑ i∈s, d i•v i)=∑ i∈s, c i*∑ j∈s, d j*B (u i) (v j) := by
  rw [map_sum B,LinearMap.sum_apply]; simp only [map_smul,LinearMap.smul_apply,smul_eq_mul]; /-> ⊢ ∑ x ∈ s, c x * (B (u x)) (∑ i ∈ s, d i • v i) = ∑ i ∈ s, c i * ∑ j ∈ s, d j * (B (u i)) (v j) -/ simp only [map_sum,map_smul,smul_eq_mul]
lemma sqp {n} {c : Fin n → ℝ} (h : c≠0) : 0<∑ i, c i^2 := by
  obtain ⟨i,h⟩ := Function.ne_iff.1 h
  exact sum_pos' (fun _ _ => sq_nonneg _) ⟨i,mem_univ _,sq_pos_iff.2 h⟩
lemma lehm (q : S →ₗ[ℝ] S →ₗ[ℝ] ℝ) (sy : ∀ a b, q a b=q b a) {n} (u : Fin n → S)
    (hu : ∀ c : Fin n → ℝ, q (∑ i, c i•u i) (∑ i, c i•u i) ≤ -∑ i, c i^2)
    (ct : ∀ v : Fin (n+1) → S, ¬∀ c : Fin (n+1) → ℝ, c≠0 → q (∑ i, c i•v i) (∑ i, c i•v i)<0) (f) : -∑ i, q (u i) f^2 ≤ q f f := by
  let L : (Fin n → ℝ) →ₗ[ℝ] (Fin n → ℝ) := LinearMap.pi fun j => (q (u j)).comp (Fintype.linearCombination ℝ u)
  have ex (c : Fin n → ℝ) (f) : q (∑ i, c i•u i) f=∑ i, c i*q (u i) f := by simp
  have : Function.Injective L := (injective_iff_map_eq_zero L).2 fun c h => by
    --> c : Fin n → ℝ;  h : L c = 0  ⊢ c = 0
    by_contra N
    --> N : ¬c = 0  ⊢ False
    have z (j) : q (u j) (∑ i, c i•u i)=0 := congrFun h j
    have := hu c; simp only [ex,z,mul_zero,sum_const_zero] at this; /-> this : 0 ≤ -∑ i, c i ^ 2 -/ linarith [sqp N]
  obtain ⟨c,h⟩ := LinearMap.surjective_of_injective this fun i => q (u i) f
  --> c : Fin n → ℝ;  h : L c = fun i => (q (u i)) f
  have z (j) : q (u j) (∑ i, c i•u i)=q (u j) f := congrFun h j
  obtain ⟨e,he⟩ : ∃ e, f=e+∑ i, c i•u i := ⟨_,(sub_add_cancel _ _).symm⟩
  have o (j) : q (u j) e=0 := by have := z j; rw [he,map_add] at this; /-> this : (q (u j)) (∑ i, c i • u i) = (q (u j)) e + (q (u j)) (∑ i, c i • u i) -/ linarith
  have P (t : ℝ) (d : Fin n → ℝ) : q (t•e+∑ i, d i•u i) (t•e+∑ i, d i•u i)=t^2*q e e+q (∑ i, d i•u i) (∑ i, d i•u i) := by
    simp only [map_add,map_smul,LinearMap.add_apply,LinearMap.smul_apply,sy e (∑ i, _),ex d e,o,mul_zero,sum_const_zero,smul_eq_mul]; /-> ⊢ t * (t * (q e) e + 0) + (0 + …) = t ^ 2 * (q e) e + (q (∑ i, d i • u i)) (∑ i, d i • u i) -/ ring
  have p : 0 ≤ q e e := by
    by_contra! N
    --> N : (q e) e < 0  ⊢ False
    refine ct (Fin.cons e u) fun d hd => ?_
    --> d : Fin (n + 1) → ℝ;  hd : d ≠ 0  ⊢ (q (∑ i, d i • Fin.cons e u i)) (∑ i, d i • Fin.cons e u i) < 0
    simp only [Fin.sum_univ_succ,Fin.cons_zero,Fin.cons_succ,P]
    --> ⊢ d 0 ^ 2 * (q e) e + (q (∑ x, d x.succ • u x)) (∑ x, d x.succ • u x) < 0
    have := hu fun i => d i.succ
    --> this : (q (∑ i, d i.succ • u i)) (∑ i, d i.succ • u i) ≤ -∑ i, d i.succ ^ 2
    by_cases a : (fun i : Fin n => d i.succ)=0
    --> a : (fun i => d i.succ) = 0
    · have b : d 0≠0 := fun b => hd (funext (Fin.cases b (congrFun a)))
      nlinarith [sq_pos_iff.2 b,show 0 ≤ ∑ i : Fin n, d i.succ^2 by positivity]
    --> a : ¬(fun i => d i.succ) = 0
    · nlinarith [sqp a,sq_nonneg (d 0)]
  have A := P 1 c
  --> A : (q (1 • e + ∑ i, c i • u i)) (1 • e + ∑ i, c i • u i) = 1 ^ 2 * (q e) e + (q (∑ i, c i • u i)) (∑ i, c i • u i)
  rw [one_smul,←he] at A
  --> A : (q f) f = 1 ^ 2 * (q e) e + (q (∑ i, c i • u i)) (∑ i, c i • u i)
  have B := hu c
  --> B : (q (∑ i, c i • u i)) (∑ i, c i • u i) ≤ -∑ i, c i ^ 2
  simp only [ex,z] at A B
  --> A : (q f) f = 1 ^ 2 * (q e) e + ∑ x, c x * (q (u x)) f;  B : ∑ x, c x * (q (u x)) f ≤ -∑ i, c i ^ 2
  have C : 0 ≤ ∑ i, (c i+q (u i) f)^2 := by positivity
  simp only [add_sq,sum_add_distrib,mul_assoc,←mul_sum] at C; /-> C : 0 ≤ ∑ x, c x ^ 2 + 2 * ∑ i, c i * (q (u i)) f + ∑ x, (q (u x)) f ^ 2 -/ linarith
lemma psdf {n m} (h : psd n m) {k} (hk : k ≤ n) (c : Fin k → ℝ) : 0 ≤ ∑ i : Fin k, c i*∑ j : Fin k, c j*m i j := by
  let x (i : ℕ) := if p : i<k then c ⟨i,p⟩ else 0
  have e (f : ℕ → ℝ) : ∑ i∈range n, x i*f i=∑ i : Fin k, c i*f i := by
    rw [←sum_subset (range_mono hk) (fun i _ h => by simp [x,mt mem_range.2 h]),sum_range]; /-> ⊢ ∑ i, x ↑i * f ↑i = ∑ i, c i * f ↑i -/ simp [x]
  have := h x
  simp only [mul_assoc,←mul_sum,mul_comm (m _ _),e] at this; /-> this : 0 ≤ ∑ i, c i * ∑ i_1, c i_1 * m ↑i ↑i_1 -/ exact this
lemma grp (i) : 0<gr i := by unfold gr; /-> ⊢ 0 < 1e-11 * 1.0004 ^ i -/ positivity
lemma cell (x) (n) : x ≤ gr 0 ∨ gr n ≤ x ∨ ∃ i<n, gr i ≤ x ∧ x ≤ gr (i+1) := by
  induction n with
  --> ⊢ x ≤ gr 0 ∨ gr 0 ≤ x ∨ ∃ i < 0, gr i ≤ x ∧ x ≤ gr (i + 1)
  | zero => rcases le_total x (gr 0) with h|h <;> simp [h]
  | succ n h =>
    --> h : x ≤ gr 0 ∨ gr n ≤ x ∨ ∃ i < n, gr i ≤ x ∧ x ≤ gr (i + 1)
    --> ⊢ x ≤ gr 0 ∨ gr (n + 1) ≤ x ∨ ∃ i < n + 1, gr i ≤ x ∧ x ≤ gr (i + 1)
    rcases h with h|h|⟨i,a,b⟩
    --> h : x ≤ gr 0
    · exact .inl h
    --> h : gr n ≤ x
    · exact .inr ((le_total _ x).imp id fun p => ⟨n,by omega,h,p⟩)
    --> i : ℕ;  a : i < n;  b : gr i ≤ x ∧ x ≤ gr (i + 1)
    · exact .inr (.inr ⟨i,by omega,b⟩)
lemma anti {n} {c a : ℕ → ℝ} (hc : ∀ i, 0<c i) (ha : ∀ i, 0<a i) : Antitone fun x => ∑ i∈range n, c i*Real.exp (-a i*x) := fun x y h =>
  sum_le_sum fun i _ => mul_le_mul_of_nonneg_left (Real.exp_le_exp.2 (by nlinarith [ha i])) (hc i).le
lemma minor {n} {c a : ℕ → ℝ} (hc : ∀ i, 0<c i) (ha : ∀ i, 0<a i) {f : ℝ → ℝ} (hf : f=fun x => ∑ i∈range n, c i*Real.exp (-a i*x))
    (H : (∀ i<124000, f (gr i) ≤ 1/√(gr (i+1))) ∧ (∀ j<n, 1 ≤ a j*gr 123999) ∧ f 0.0 ≤ 1/√(gr 0)) {x} (hx : 0<x) : f x ≤ 1/√x := by
  have an : Antitone f := hf ▸ anti hc ha
  have m {y} (h : x ≤ y) : 1/√y ≤ 1/√x := by gcongr
  rcases cell x 123999 with h|h|⟨i,p,q,r⟩
  --> h : x ≤ gr 0
  · exact (an (by linarith)).trans (H.2.2.trans (m h))
  --> h : gr 123999 ≤ x
  · have p := grp 123999
    --> p : 0 < gr 123999
    have mo (i) : 1/√(gr (i+1)) ≤ 1/√(gr i) := by unfold gr; /-> ⊢ 1 / √(1e-11 * 1.0004 ^ (i + 1)) ≤ 1 / √(1e-11 * 1.0004 ^ i) -/ gcongr <;> norm_num
    have q := (H.1 123999 (by omega)).trans (mo _)
    --> q : f (gr 123999) ≤ 1 / √(gr 123999)
    have r := H.2.1
    --> r : ∀ j < n, 1 ≤ a j * gr 123999
    generalize gr 123999=y at p q r h
    --> y : ℝ;  p : 0 < y;  q : f y ≤ 1 / √y;  r : ∀ j < n, 1 ≤ a j * y;  h : y ≤ x
    rw [le_div_iff₀ (by positivity)] at q ⊢
    --> q : f y * √y ≤ 1  ⊢ f x * √x ≤ 1
    refine le_trans ?_ q
    --> ⊢ f x * √x ≤ f y * √y
    simp only [hf,sum_mul,mul_assoc]; refine sum_le_sum fun i hi => mul_le_mul_of_nonneg_left ?_ (hc i).le
    --> i : ℕ;  hi : i ∈ range n  ⊢ Real.exp (-a i * x) * √x ≤ Real.exp (-a i * y) * √y
    have r := r i (mem_range.1 hi)
    --> r : 1 ≤ a i * y
    have e := Real.add_one_le_exp (a i*(x-y))
    --> e : a i * (x - y) + 1 ≤ Real.exp (a i * (x - y))
    have e1 : 1 ≤ Real.exp (a i*(x-y)) := by nlinarith [ha i]
    rw [show -a i*y= -a i*x+a i*(x-y) by ring,Real.exp_add,mul_assoc]; gcongr _*?_
    --> ⊢ √x ≤ Real.exp (a i * (x - y)) * √y
    rw [Real.sqrt_le_left (by positivity),mul_pow,Real.sq_sqrt p.le]
    --> ⊢ x ≤ Real.exp (a i * (x - y)) ^ 2 * y
    have : x ≤ Real.exp (a i*(x-y))*y := by nlinarith
    nlinarith
  --> i : ℕ;  p : i < 123999;  q : gr i ≤ x;  r : x ≤ gr (i + 1)
  · exact (an q).trans ((H.1 i (by omega)).trans (m r))
lemma major {f : ℝ → ℝ} {Z c e : ℝ} (an : Antitone f) (f0 : ∀ x, 0 ≤ f x) (hZ : 0<Z) (he : 0<e)
    (H : (∀ i<124000, Z/√(gr i) ≤ f (gr (i+1))+c+e/gr (i+1)) ∧ Z*√(gr 0) ≤ e ∧ Z/√(gr 124000) ≤ c) {x} (hx : 0<x) : Z/√x ≤ f x+c+e/x := by
  have c0 : 0 ≤ c := le_trans (by positivity) H.2.2
  have m {i} (h : gr i ≤ x) : Z/√x ≤ Z/√(gr i) := by have := grp i; /-> this : 0 < gr i -/ gcongr
  rcases cell x 124000 with h|h|⟨i,p,q,r⟩
  --> h : x ≤ gr 0
  · have : Z*√x/x ≤ e/x := by gcongr; /-> ⊢ Z * √x ≤ e -/ exact le_trans (by gcongr) H.2.1
    rw [mul_div_assoc,Real.sqrt_div_self,←div_eq_mul_inv] at this; /-> this : Z / √x ≤ e / x -/ linarith [f0 x]
  --> h : gr 124000 ≤ x
  · linarith [m h,H.2.2,f0 x,div_pos he hx]
  --> i : ℕ;  p : i < 124000;  q : gr i ≤ x;  r : x ≤ gr (i + 1)
  · have : e/gr (i+1) ≤ e/x := by gcongr
    linarith [m q,an r,H.1 i p]
abbrev Cf := Fin 20 → Space
abbrev Cz := Fin 19 → Space
def ins (i : Fin 20) (y : Space) (z : Cz) : Cf := Fin.insertNth (α:=fun _ => Space) i y z
@[simp] lemma ins1 (i y z) : ins i y z i=y := by simp [ins]
@[simp] lemma ins2 (i : Fin 20) (y z j) : ins i y z (i.succAbove j)=z j := by simp [ins]
lemma ins3 (i y t z) : Function.update (ins i y z) i t=ins i t z := by simp [ins]
lemma slice {n} (i : Fin (n+1)) {F : (Fin (n+1) → Space) → ℝ} (h : Integrable F) : HI (fun z : Fin n → Space => ∫ y, F (i.insertNth y z)) (∫ x, F x) ∧ ∫ x, F x=∫ y, ∫ z : Fin n → Space, F (i.insertNth y z) := by
  have m := (volume_preserving_piFinSuccAbove (fun _ => Space) i).symm
  --> m : MeasurePreserving (⇑(MeasurableEquiv.piFinSuccAbove (fun x => Space) i).symm) volume volume
  have I := m.integrable_comp_of_integrable h
  --> I : Integrable (F ∘ ⇑(MeasurableEquiv.piFinSuccAbove (fun x => Space) i).symm) volume
  rw [←m.integral_comp' F]
  --> ⊢ HI … (∫ (x : Space × (Fin n → Space)), F ((MeasurableEquiv.piFinSuccAbove (fun x => Space) i).symm x) ∂volume) ∧ ∫ (x : Space × (Fin n → Space)), F ((MeasurableEquiv.piFinSuccAbove (fun x => Space) i).symm x) ∂volume = …
  exact ⟨⟨I.integral_prod_right,(integral_prod_symm _ I).symm⟩,integral_prod _ I⟩
lemma sli (i) {F : Cf → ℝ} {a} (h : HI F a) : HI (fun z => ∫ y, F (ins i y z)) a := h.e ▸ (slice i h.i).1
def dP (ψ : Cf → ℝ) (i : Fin 20) (k : Fin 3) (x : Cf) := fderiv ℝ ψ x (Pi.single i (ek k))
structure Tf (ψ : Cf → ℝ) : Prop where
  s : ContDiff ℝ (⊤:ℕ∞) ψ
  k : HasCompactSupport ψ
def KE (ψ) (i) := ∑ k, ∫ x, dP ψ i k x^2
instance : (volume : Measure Cf).IsAddHaarMeasure := Measure.pi.isAddHaarMeasure _
lemma ae1 (i) (A) : ∀ᵐ x : Cf, 0<d2 (x i) A := (Measure.ae_eval_ne (fun _ : Fin 20 => (volume : Measure Space)) i A).mono fun x h => pow_pos (norm_sub_pos_iff.2 h) 2
lemma ae2 {i j} (h : j≠i) : ∀ᵐ x : Cf, 0<d2 (x i) (x j) := by
  let L : Cf →ₗ[ℝ] Space := LinearMap.proj (R:=ℝ) (φ:=fun _ => Space) i-LinearMap.proj (R:=ℝ) (φ:=fun _ => Space) j
  have := Measure.addHaar_submodule volume (LinearMap.ker L) fun p => by
    --> p : L.ker = ⊤  ⊢ False
    have := LinearMap.congr_fun (LinearMap.ker_eq_top.1 p) (Pi.single i (ek 0)); /-> this : L (Pi.single i (ek 0)) = 0 (Pi.single i (ek 0)) -/ simp [L,h,ek] at this
  --> this : volume ↑L.ker = 0
  exact (measure_eq_zero_iff_ae_notMem.1 this).mono fun x h => pow_pos (norm_pos_iff.2 h) 2
section
variable {ψ : Cf → ℝ} (T : Tf ψ)
include T
lemma Tf.dc (i k) : Continuous (dP ψ i k) := (T.s.continuous_fderiv (by simp)).clm_apply continuous_const
lemma Tf.i1 {V : Cf → ℝ} (h : Continuous V) : Integrable fun x => V x*ψ x := (h.mul T.s.continuous).integrable_of_hasCompactSupport T.k.mul_left
lemma Tf.i2 {V : Cf → ℝ} (h : Continuous V) : Integrable fun x => V x*ψ x^2 := by simpa [sq,mul_assoc] using T.i1 (h.mul T.s.continuous)
lemma Tf.i0 : Integrable fun x => ψ x^2 := by simpa [sq] using T.i1 T.s.continuous
lemma Tf.ke (i) : HI (fun x => ∑ k, dP ψ i k x^2) (KE ψ i) := HI.sum _ fun k _ => hi ((T.dc i k).memLp_of_hasCompactSupport (T.k.fderiv_apply ℝ _)).integrable_sq
lemma Tf.hardy (i) (A : Cf → Space) (hA : Differentiable ℝ A) (inv : ∀ x (t : ℝ) v, A (x+t•(Pi.single i v:Cf))=A x) (ae : ∀ᵐ x : Cf, 0<d2 (x i) (A x)) : ∃ v, HI (fun x => 1/d2 (x i) (A x)*ψ x^2) v ∧ v ≤ 4*KE ψ i := by
  let r (x : Cf) := d2 (x i) (A x)
  have r0 (x) : 0 ≤ r x := sq_nonneg _
  have rd : Differentiable ℝ r := Differentiable.norm_sq ℝ (by fun_prop)
  have rc := rd.continuous
  --> rc : Continuous r
  have Ac := hA.continuous
  --> Ac : Continuous A
  have pd := T.s.differentiable (by simp)
  --> pd : Differentiable ℝ ψ
  have I (s : ℝ) (hs : 0< s) := T.i2 (V:=fun x => 1/(r x+s)) (continuous_const.div (by fun_prop) fun x => by linarith [r0 x])
  --> I : ∀ (s : ℝ), 0 < s → Integrable (fun x => 1 / (r x + s) * ψ x ^ 2) volume
  have B (s : ℝ) (hs : 0< s) : ∫ x, 1/(r x+s)*ψ x^2 ≤ 4*KE ψ i := by
    have n (x) : r x+s≠0 := by linarith [r0 x]
    let w (x) := (r x+s)⁻¹
    have wd : Differentiable ℝ w := (rd.add_const s).inv n
    let F (k : Fin 3) (x : Cf) := (x i k-A x k)*w x
    have Fd (k) : Differentiable ℝ (F k) := (((EuclideanSpace.proj k : Space →L[ℝ] ℝ).differentiable.comp ((differentiable_apply i).sub hA))).mul wd
    have wc := wd.continuous
    --> wc : Continuous w
    have Z (k) : HI (fun x => (w x-2*F k x^2)*ψ x^2+2*F k x*dP ψ i k x*ψ x) 0 := by
      have Fc := (Fd k).continuous
      --> Fc : Continuous (F k)
      have dc := T.dc i k
      --> dc : Continuous (dP ψ i k)
      have a (x) : fderiv ℝ (F k) x (Pi.single i (ek k))=w x-2*F k x^2 := by
        apply fdl (Fd k x); simp only [F,w,r,inv,Pi.add_apply,Pi.smul_apply,Pi.single_eq_same]
        --> ⊢ HasDerivAt (fun t => ((x i + t • ek k).ofLp k - (A x).ofLp k) * (d2 (x i + t • ek k) (A x) + s)⁻¹) ((d2 (x i) (A x) + s)⁻¹ - 2 * (((x i).ofLp k - (A x).ofLp k) * (d2 (x i) (A x) + s)⁻¹) ^ 2) 0
        refine ((cod (x i) (A x) k).mul (((d2d (x i) (A x) k).add_const s).inv (by simpa using n x))).congr_deriv ?_
        --> ⊢ 1 * (fun x_1 => d2 (x i + x_1 • ek k) (A x) + s)⁻¹ 0 + ((x i + 0 • ek k).ofLp k - (A x).ofLp k) * (-(2 * ((x i).ofLp k - (A x).ofLp k)) / (d2 (x i + 0 • ek k) (A x) + s) ^ 2) = (d2 (x i) (A x) + s)⁻¹ - …
        simp; generalize d2 _ _+s=u; /-> u : ℝ  ⊢ u⁻¹ + ((x i).ofLp k - (A x).ofLp k) * (… / u ^ 2) = u⁻¹ - 2 * (((x i).ofLp k - (A x).ofLp k) * u⁻¹) ^ 2 -/ ring
      have b (x) : fderiv ℝ (fun x => ψ x^2) x (Pi.single i (ek k))=2*dP ψ i k x*ψ x := by
        rw [((pd x).hasFDerivAt.pow 2).fderiv]; simp [dP]; /-> ⊢ 2 * ψ x * (fderiv ℝ ψ x) (Pi.single i (ek k)) = 2 * (fderiv ℝ ψ x) (Pi.single i (ek k)) * ψ x -/ ring
      have i1 := T.i2 (V:=fun x => w x-2*F k x^2) (by fun_prop)
      --> i1 : Integrable (fun x => (w x - 2 * F k x ^ 2) * ψ x ^ 2) volume
      have i2 := T.i1 (V:=fun x => F k x*2*dP ψ i k x) (by fun_prop)
      --> i2 : Integrable (fun x => F k x * 2 * dP ψ i k x * ψ x) volume
      have := integral_mul_fderiv_eq_neg_fderiv_mul_of_integrable (μ:=volume) (f:=F k) (g:=fun x => ψ x^2) (v:=Pi.single i (ek k))
      simp only [a,b,←mul_assoc] at this
      --> this : Integrable (fun x => (w x - 2 * F k x ^ 2) * ψ x ^ 2) volume → Integrable (fun x => F k x * 2 * dP ψ i k x * ψ x) volume → Integrable (fun x => F k x * ψ x ^ 2) volume → (∀ x ∈ tsupport fun x => ψ x ^ 2, DifferentiableAt ℝ (F k) x) → (∀ x ∈ tsupport (F k), DifferentiableAt ℝ (fun x => ψ x ^ 2) x) → ∫ (x : Cf), F k x * 2 * dP ψ i k x * ψ x = -∫ (x : Cf), (w x - 2 * F k x ^ 2) * ψ x ^ 2
      have := this i1 i2 (T.i2 Fc) (fun x _ => Fd k x) (fun x _ => (pd x).pow 2)
      --> this : ∫ (x : Cf), F k x * 2 * dP ψ i k x * ψ x = -∫ (x : Cf), (w x - 2 * F k x ^ 2) * ψ x ^ 2
      exact ((hi i1).add (hi i2)).c (fun x => by ring) (by linarith)
    have := (hi (I s hs)).le (((T.ke i).mul 4).add ((HI.sum univ fun k _ => Z k).mul (-2)|>.mul (-1)|>.mul 1|>.mul (-1)|>.mul (-1))) (.of_forall fun x => by
      --> x : Cf
      --> ⊢ 1 / (r x + s) * ψ x ^ 2 ≤ 4 * ∑ k, dP ψ i k x ^ 2 + -1 * (-1 * (1 * (-1 * (-2 * ∑ i_1, ((w x - 2 * F i_1 x ^ 2) * ψ x ^ 2 + 2 * F i_1 x * dP ψ i i_1 x * ψ x)))))
      have e : F 0 x^2+F 1 x^2+F 2 x^2=w x-s*w x^2 := by
        have : w x*(r x+s)=1 := inv_mul_cancel₀ (n x)
        simp only [r,d2e] at this; simp only [F]; /-> this : w x * (((x i).ofLp 0 - (A x).ofLp 0) ^ 2 + ((x i).ofLp 1 - (A x).ofLp 1) ^ 2 + ((x i).ofLp 2 - (A x).ofLp 2) ^ 2 + s) = 1  ⊢ (((x i).ofLp 0 - (A x).ofLp 0) * w x) ^ 2 + (((x i).ofLp 1 - (A x).ofLp 1) * w x) ^ 2 + (((x i).ofLp 2 - (A x).ofLp 2) * w x) ^ 2 = w x - s * w x ^ 2 -/ linear_combination w x*this
      have p : 0 ≤ ∑ k, (2*dP ψ i k x+F k x*ψ x)^2+5*s*w x^2*ψ x^2 := by positivity
      rw [one_div]; change w x*_ ≤ _
      --> ⊢ w x * ψ x ^ 2 ≤ …
      simp only [Fin.sum_univ_three] at p ⊢; linear_combination p+5*ψ x^2*e)
    --> this : ∫ (x : Cf), 1 / (r x + s) * ψ x ^ 2 ≤ 4 * KE ψ i + -1 * (-1 * (1 * (-1 * (-2 * ∑ i, 0))))
    simpa using this
  have K0 : 0 ≤ 4*KE ψ i := ((T.ke i).mul 4).nn fun x => by positivity
  have sp (n : ℕ) : (0:ℝ)<1/(n+1) := by positivity
  have pc := pd.continuous
  --> pc : Continuous ψ
  have L : ∫⁻ x, ENNReal.ofReal (1/r x*ψ x^2) ≤ ENNReal.ofReal (4*KE ψ i) := by
    refine le_trans (le_of_eq (lintegral_congr_ae (ae.mono fun x hx => ?_))) ((lintegral_liminf_le (u:=Filter.atTop) (f:=fun (n : ℕ) x => ENNReal.ofReal (1/(r x+1/(n+1))*ψ x^2)) (by fun_prop)).trans ?_)
    --> x : Cf;  hx : 0 < d2 (x i) (A x)
    --> ⊢ (fun x => ENNReal.ofReal (1 / r x * ψ x ^ 2)) x = Filter.liminf (fun i => ENNReal.ofReal (1 / (r x + 1 / (↑i + 1)) * ψ x ^ 2)) Filter.atTop
    · refine (ENNReal.tendsto_ofReal ((tendsto_const_nhds.div ?_ hx.ne').mul_const _)).liminf_eq.symm
      --> ⊢ Filter.Tendsto (fun i => r x + 1 / (↑i + 1)) Filter.atTop (nhds (d2 (x i) (A x)))
      simpa using tendsto_one_div_add_atTop_nhds_zero_nat.const_add (r x)
    --> ⊢ Filter.liminf (fun i => ∫⁻ (a : Cf), ENNReal.ofReal (1 / (r a + 1 / (↑i + 1)) * ψ a ^ 2)) Filter.atTop ≤ ENNReal.ofReal (4 * KE ψ i)
    · refine Filter.liminf_le_of_frequently_le' (.of_forall fun n => ?_)
      --> n : ℕ
      --> ⊢ ∫⁻ (a : Cf), ENNReal.ofReal (1 / (r a + 1 / (↑n + 1)) * ψ a ^ 2) ≤ ENNReal.ofReal (4 * KE ψ i)
      rw [←ofReal_integral_eq_lintegral_ofReal (I _ (sp n)) (.of_forall fun x => by have := r0 x; dsimp; /-> x : Cf;  this : 0 ≤ r x  ⊢ 0 ≤ 1 / (r x + 1 / (↑n + 1)) * ψ x ^ 2 -/ positivity)]
      --> ⊢ ENNReal.ofReal (∫ (x : Cf), 1 / (r x + 1 / (↑n + 1)) * ψ x ^ 2) ≤ ENNReal.ofReal (4 * KE ψ i)
      exact ENNReal.ofReal_le_ofReal (B _ (sp n))
  have nn : 0 ≤ᵐ[volume] fun x => 1/r x*ψ x^2 := .of_forall fun x => by have := r0 x; dsimp; /-> x : Cf;  this : 0 ≤ r x  ⊢ 0 ≤ 1 / r x * ψ x ^ 2 -/ positivity
  have J : Integrable fun x => 1/r x*ψ x^2 := ⟨Measurable.aestronglyMeasurable (by fun_prop),(hasFiniteIntegral_iff_ofReal nn).2 (L.trans_lt ENNReal.ofReal_lt_top)⟩
  exact ⟨_,hi J,by rwa [←ofReal_integral_eq_lintegral_ofReal J nn,ENNReal.ofReal_le_ofReal_iff K0] at L⟩
lemma Tf.pauli (N : ∫ x, ψ x^2=1) (P : Pauli 10 ψ) (f : S) : ∃ A : Fin 20 → ℝ, (∀ i, HI (fun z => (∫ y, f y*ψ (ins i y z))^2) (A i)) ∧ ∑ i, A i ≤ 2*ip f f := by
  let F (x : Fin 21 → Space) := f (x 0)*ψ (fun j => x j.succ)
  have pc := T.s.continuous
  --> pc : Continuous ψ
  have fc := f.continuous
  --> fc : Continuous ⇑f
  have F2 : HI (fun x => F x^2) (ip f f) := by
    have m := volume_preserving_piFinSuccAbove (fun _ : Fin 21 => Space) 0
    --> m : MeasurePreserving (⇑(MeasurableEquiv.piFinSuccAbove (fun x => Space) 0)) volume volume
    refine HI.c (f:=fun x => f (x 0)*f (x 0)*ψ (fun j => x j.succ)^2) ⟨m.integrable_comp_of_integrable ((iph f f).i.mul_prod T.i0),(m.integral_comp' (fun p => f p.1*f p.1*ψ p.2^2)).trans (integral_prod_mul (fun y => f y*f y) (fun x => ψ x^2))⟩ (fun x => by simp only [F]; ring) (by rw [N,mul_one,ipe])
  have M : MemLp F 2 := (memLp_two_iff_integrable_sq (Continuous.aestronglyMeasurable (by fun_prop))).2 F2.i
  let s (i : Fin 20) : (Fin 21 → Space) ≃ᵐ (Fin 21 → Space) := (MeasurableEquiv.piCongrLeft (fun _ => Space) (Equiv.swap 0 i.succ)).symm
  have se (i x j) : s i x j=x (Equiv.swap 0 i.succ j) := rfl
  have m (i) : MeasurePreserving (s i) := (volume_measurePreserving_piCongrLeft _ _).symm
  have Mi (i) := M.comp_measurePreserving (m i)
  --> Mi : ∀ (i : Fin 20), MemLp (F ∘ ⇑(s i)) 2 volume
  let A (i) := ∫ x, F x*F (s i x)
  have a (i) : HI (fun x => F x*F (s i x)) (A i) := hi (M.integrable_mul (Mi i))
  have Fs (i x) : F (s i x)=f (x i.succ)*ψ (Function.update (fun j => x j.succ) i (x 0)) := by
    simp only [F,se,Equiv.swap_apply_left]; congr 2; funext j; /-> j : Fin 20  ⊢ x ((Equiv.swap 0 i.succ) j.succ) = Function.update (fun j => x j.succ) i (x 0) j -/ by_cases h : j=i <;> simp [Equiv.swap_apply_def,h]
  refine ⟨A,fun i => ?_,?_⟩
  --> i : Fin 20  ⊢ HI (fun z => (∫ (y : Space), f y * ψ (ins i y z)) ^ 2) (A i)
  · refine (sli i (slice 0 (a i).i).1).c (fun z => ?_) rfl
    --> z : Cz
    --> ⊢ … = ∫ (y : Space) (y_1 : Space), F (Fin.insertNth 0 y_1 (ins i y z)) * F ((s i) (Fin.insertNth 0 y_1 (ins i y z)))
    simp only [Fs]; simp only [F,Fin.insertNth_zero',Fin.cons_zero,Fin.cons_succ,ins1,ins3]
    --> ⊢ … = ∫ (y : Space) (y_1 : Space), (f y_1 * ψ fun j => ins i y z j) * (f y * ψ (ins i y_1 z))
    rw [sq,←integral_mul_const]; congr 1; ext y; rw [←integral_const_mul]; congr 1; ext t; /-> y t : Space  ⊢ f y * ψ (ins i y z) * (f t * ψ (ins i t z)) = (f t * ψ fun j => ins i y z j) * (f y * ψ (ins i t z)) -/ ring
  --> ⊢ ∑ i, A i ≤ 2 * (ip f) f
  have blk (B : Finset (Fin 20)) (hB : ∀ i∈B, ∀ j∈B, (i.1<10 ↔ j.1<10)) (c : #B=10) : ∑ i∈B, A i ≤ ip f f := by
    have b (i) (hi : i∈B) (j) (hj : j∈B) : HI (fun x => F (s i x)*F (s j x)) ((if i=j then ip f f+A j else 0)-A j) := by
      refine ⟨(Mi i).integrable_mul (Mi j),?_⟩
      --> ⊢ ∫ (x : Fin 21 → Space), F ((s i) x) * F ((s j) x) = (if i = j then (ip f) f + A j else 0) - A j
      split_ifs with h
      --> h : i = j  ⊢ ∫ (x : Fin 21 → Space), F ((s i) x) * F ((s j) x) = (ip f) f + A j - A j
      · subst h; simp only [←sq]; rw [(m i).integral_comp' (fun x => F x^2),F2.e]; /-> hj : i ∈ B  ⊢ (ip f) f = (ip f) f + A i - A i -/ ring
      --> h : ¬i = j  ⊢ ∫ (x : Fin 21 → Space), F ((s i) x) * F ((s j) x) = 0 - A j
      · rw [←(m i).integral_comp',zero_sub,←integral_neg]; congr 1; ext x
        --> x : Fin 21 → Space  ⊢ F ((s i) ((s i) x)) * F ((s j) ((s i) x)) = -(F x * F ((s j) x))
        have u : s i (s i x)=x := by funext l; /-> l : Fin 21  ⊢ (s i) ((s i) x) l = x l -/ simp [se]
        have v : F (s j (s i x))= -F (s j x) := by
          rw [Fs,Fs,←mul_neg,←P i j h (hB i hi j hj)]; congr 2
          --> ⊢ (s i) x j.succ = x j.succ
          · simp [se,Equiv.swap_apply_def,Ne.symm h]
          --> ⊢ Function.update (fun j => (s i) x j.succ) j ((s i) x 0) = Function.update (fun j => x j.succ) j (x 0) ∘ ⇑(Equiv.swap i j)
          · funext l; /-> l : Fin 20  ⊢ Function.update (fun j => (s i) x j.succ) j ((s i) x 0) l = (… ∘ ⇑(Equiv.swap i j)) l -/ by_cases p : l=i <;> by_cases q : l=j <;> simp [se,Equiv.swap_apply_def,p,q,h,Ne.symm h]
        rw [u,v]; /-> ⊢ F x * -F ((s j) x) = -(F x * F ((s j) x)) -/ ring
    have := ((F2.sub ((HI.sum B fun i _ => a i).mul 2)).add (HI.sum B fun i hi => HI.sum B (b i hi))).nn fun x => by
      --> x : Fin 21 → Space
      --> ⊢ 0 ≤ F x ^ 2 - 2 * ∑ i ∈ B, F x * F ((s i) x) + ∑ i ∈ B, ∑ i_1 ∈ B, F ((s i) x) * F ((s i_1) x)
      simp only [←mul_sum,←sum_mul]; /-> ⊢ 0 ≤ F x ^ 2 - 2 * (F x * ∑ i ∈ B, F ((s i) x)) + (∑ i ∈ B, F ((s i) x)) * ∑ i ∈ B, F ((s i) x) -/ nlinarith [sq_nonneg (F x-∑ i∈B, F (s i x))]
    --> this : 0 ≤ (ip f) f - 2 * ∑ i ∈ B, A i + ∑ i ∈ B, ∑ i_1 ∈ B, ((if i = i_1 then (ip f) f + A i_1 else 0) - A i_1)
    simp [sum_add_distrib,c] at this; /-> this : 0 ≤ (ip f) f - 2 * ∑ i ∈ B, A i + (10 * (ip f) f + ∑ i ∈ B, A i - 10 * ∑ i ∈ B, A i) -/ linarith
  rw [←sum_filter_add_sum_filter_not univ (fun i : Fin 20 => i.1<10),two_mul]
  --> ⊢ ∑ x with ↑x < 10, A x + ∑ x with ¬↑x < 10, A x ≤ (ip f) f + (ip f) f
  exact add_le_add (blk _ (by decide) (by decide)) (blk _ (by decide) (by decide))
lemma Tf.sl (i z) : ∃ u : S, (∀ y, u y=ψ (ins i y z)) ∧ ∀ k y, D k u y=dP ψ i k (ins i y z) := by
  have s : ContDiff ℝ (⊤:ℕ∞) fun y => ins i y z := by
    rw [←funext fun t => ins3 i 0 t z]; /-> ⊢ ContDiff ℝ (↑⊤) (Function.update (ins i 0 z) i) -/ exact contDiff_update _ _ _
  have k : HasCompactSupport fun y => ψ (ins i y z) := .intro (IsCompact.image T.k (continuous_apply i)) fun y h => by_contra fun n => h ⟨_,subset_tsupport _ n,ins1 i y z⟩
  refine ⟨k.toSchwartzMap (T.s.comp s),fun _ => rfl,fun l y => fdl (SchwartzMap.differentiableAt _) ?_⟩
  --> l : Fin 3;  y : Space
  --> ⊢ HasDerivAt (fun t => (k.toSchwartzMap ⋯) (y + t • ek l)) (dP ψ i l (ins i y z)) 0
  have e (t : ℝ) : ins i (y+t•ek l) z=ins i y z+t•(Pi.single i (ek l):Cf) := by
    funext j; /-> j : Fin 20  ⊢ ins i (y + t • ek l) z j = (ins i y z + t • Pi.single i (ek l)) j -/ induction j using Fin.succAboveCases i <;> simp
  change HasDerivAt (fun t : ℝ => ψ (ins i (y+t•ek l) z)) _ _
  --> ⊢ HasDerivAt (fun t => ψ (ins i (y + t • ek l) z)) (dP ψ i l (ins i y z)) 0
  simp only [e]; /-> ⊢ HasDerivAt (fun t => ψ (ins i y z + t • Pi.single i (ek l))) (dP ψ i l (ins i y z)) 0 -/ exact (T.s.differentiable (by simp) _).hasFDerivAt.hasLineDerivAt _
lemma Tf.one (N : ∫ x, ψ x^2=1) (P : Pauli 10 ψ) (W : S) (f : Fin 4 → S) (H : ∀ u, -∑ a, ip (f a) u^2 ≤ 0.4984*∑ k, ip (D k u) (D k u)+0.93*ip u u-ip u (ml W u)) :
    ∑ i, ∫ x, W (x i)*ψ x^2 ≤ 0.4984*∑ i, KE ψ i+18.6+2*∑ a, ip (f a) (f a) := by
  choose A hA B using fun a => T.pauli N P (f a)
  --> A : Fin 4 → Fin 20 → ℝ
  --> hA : ∀ (a : Fin 4) (i : Fin 20), HI (fun z => (∫ (y : Space), (f a) y * ψ (ins i y z)) ^ 2) (A a i)
  --> B : ∀ (a : Fin 4), ∑ i, A a i ≤ 2 * (ip (f a)) (f a)
  have h (i) : 0 ≤ 0.4984*KE ψ i+0.93*1-(∫ x, W (x i)*ψ x^2)+∑ a, A a i := by
    refine ((sli i ((((T.ke i).mul _).add ((HI.mk T.i0 N).mul _)).sub (hi (T.i2 (V:=fun x => W (x i)) (by fun_prop))))).add (HI.sum _ fun a _ => hA a i)).nn fun z => ?_
    --> z : Cz
    --> ⊢ 0 ≤ (∫ (y : Space), 0.4984 * ∑ k, dP ψ i k (ins i y z) ^ 2 + 0.93 * ψ (ins i y z) ^ 2 - W (ins i y z i) * ψ (ins i y z) ^ 2) + ∑ i_1, (∫ (y : Space), (f i_1) y * ψ (ins i y z)) ^ 2
    obtain ⟨u,p,q⟩ := T.sl i z
    --> u : S;  p : ∀ (y : Space), u y = ψ (ins i y z)
    --> q : ∀ (k : Fin 3) (y : Space), ((D k) u) y = dP ψ i k (ins i y z)
    simp only [←p,←q,←ipe]
    --> ⊢ 0 ≤ (∫ (y : Space), 0.4984 * ∑ x, ((D x) u) y ^ 2 + 0.93 * u y ^ 2 - W (ins i y z i) * u y ^ 2) + ∑ x, (ip (f x)) u ^ 2
    rw [(((((HI.sum univ fun k _ => iph (D k u) (D k u)).mul 0.4984).add ((iph u u).mul 0.93)).sub (iph u (ml W u))).c (fun y => by simp only [mla,sq,ins1]; ring) rfl).e]
    --> ⊢ 0 ≤ 0.4984 * ∑ i, (ip ((D i) u)) ((D i) u) + 0.93 * (ip u) u - (ip u) ((ml W) u) + ∑ x, (ip (f x)) u ^ 2
    linarith [H u]
  have a := sum_nonneg (s:=univ) fun i _ => h i
  --> a : 0 ≤ ∑ i, ((0.4984 * KE ψ i + 0.93 * 1 - ∫ (x : Cf), W (x i) * ψ x ^ 2) + ∑ a, A a i)
  have b := sum_le_sum (s:=univ) fun a _ => B a
  --> b : ∑ i, ∑ i_1, A i i_1 ≤ ∑ i, 2 * (ip (f i)) (f i)
  rw [sum_comm] at b
  --> b : ∑ y, ∑ x, A x y ≤ ∑ i, 2 * (ip (f i)) (f i)
  simp [sum_add_distrib,←mul_sum] at a b; /-> a : 0 ≤ (0.4984 * ∑ i, KE ψ i + 20 * 0.93 - ∑ x, ∫ (x_1 : Cf), W (x_1 x) * ψ x_1 ^ 2) + ∑ x, ∑ a, A a x;  b : ∑ y, ∑ x, A x y ≤ 2 * ∑ i, (ip (f i)) (f i) -/ linarith
end
open Filter Topology in
lemma cutoff {Ψ V : Cf → ℝ} (s : ContDiff ℝ (⊤:ℕ∞) Ψ) (P : Pauli 10 Ψ) (i0 : Integrable fun x => Ψ x^2) (i1 : ∀ i k, Integrable fun x => dP Ψ i k x^2) (c : Continuous V) (i2 : Integrable fun x => V x*Ψ x^2) (κ : ℝ)
    (H : ∀ ψ, Tf ψ → Pauli 10 ψ → 0 ≤ κ*∑ i, KE ψ i+∫ x, V x*ψ x^2) : 0 ≤ κ*∑ i, KE Ψ i+∫ x, V x*Ψ x^2 := by
  obtain ⟨χ,T,z,b,sy⟩ : ∃ χ, Tf χ ∧ χ 0=1 ∧ (∀ x, χ x^2 ≤ 1) ∧ ∀ x (σ : Equiv.Perm (Fin 20)), χ (x∘σ)=χ x := by
    let b : ContDiffBump (0:Space) := ⟨1,2,one_pos,one_lt_two⟩
    refine ⟨fun x => ∏ i, b (x i),⟨contDiff_prod fun i _ => b.contDiff.comp (contDiff_apply ℝ _ i),.intro (isCompact_univ_pi fun _ => b.hasCompactSupport) fun x h => ?_⟩,prod_eq_one fun _ _ => b.one_of_mem_closedBall (by simp [b]),fun x => pow_le_one₀ (prod_nonneg fun _ _ => b.nonneg) (prod_le_one (fun _ _ => b.nonneg) fun _ _ => b.le_one),fun x σ => Equiv.prod_comp σ fun i => b (x i)⟩
    --> x : Cf;  h : x ∉ Set.univ.pi fun x => tsupport ↑b  ⊢ ∏ i, ↑b (x i) = 0
    by_contra n; /-> n : ¬∏ i, ↑b (x i) = 0  ⊢ False -/ exact h fun i _ => subset_tsupport _ (prod_ne_zero_iff.1 n i (mem_univ _))
  obtain ⟨t,_,t1,t0⟩ := exists_seq_strictAnti_tendsto' (one_pos (α:=ℝ))
  --> t : ℕ → ℝ;  left✝ : StrictAnti t;  t1 : ∀ (n : ℕ), t n ∈ Set.Ioo 0 1;  t0 : Tendsto t atTop (𝓝 0)
  let ψ (n) (x : Cf) := χ (t n•x)*Ψ x
  have U (n) : Tf (ψ n) := ⟨(T.s.comp (contDiff_const_smul _)).mul s,(T.k.comp_smul (t1 n).1.ne').mul_right⟩
  have lim {f : Cf → ℝ} (h : Continuous f) (x : Cf) : Tendsto (fun n => f (t n•x)) atTop (𝓝 (f 0)) := (h.tendsto 0).comp (by simpa using t0.smul_const x)
  refine ge_of_tendsto' (x:=atTop) (((tendsto_finset_sum _ fun i _ => tendsto_finset_sum _ fun k _ => ?_).const_mul κ).add ?_) fun n => H (ψ n) (U n) fun i j p q x => by
    --> n : ℕ;  i j : Fin 20;  p : i ≠ j;  q : ↑i < 10 ↔ ↑j < 10;  x : Fin 20 → Space
    --> ⊢ ψ n (x ∘ ⇑(Equiv.swap i j)) = -ψ n x
    simp only [ψ]; rw [P i j p q,←sy (t n•x) (Equiv.swap i j),mul_neg]; /-> ⊢ -(χ (t n • x ∘ ⇑(Equiv.swap i j)) * Ψ x) = -(χ ((t n • x) ∘ ⇑(Equiv.swap i j)) * Ψ x) -/ rfl
  --> i : Fin 20;  x✝¹ : i ∈ univ;  k : Fin 3;  x✝ : k ∈ univ
  --> ⊢ Tendsto (fun n => ∫ (x : Cf), dP (ψ n) i k x ^ 2) atTop (𝓝 (∫ (x : Cf), dP Ψ i k x ^ 2))
  · have e (n x) : dP (ψ n) i k x=χ (t n•x)*dP Ψ i k x+Ψ x*(t n*dP χ i k (t n•x)) := by
      have : HasFDerivAt (ψ n) _ x := ((T.s.differentiable (by simp) _).hasFDerivAt.comp x ((hasFDerivAt_id (𝕜:=ℝ) x).const_smul (t n))).mul (s.differentiable (by simp) x).hasFDerivAt
      --> this : HasFDerivAt (ψ n) ((χ ∘ (t n • id)) x • fderiv ℝ Ψ x + Ψ x • fderiv ℝ χ ((t n • id) x) ∘SL (t n • ContinuousLinearMap.id ℝ Cf)) x
      simp [dP,this.fderiv]
    obtain ⟨C,hC⟩ := (T.dc i k).bounded_above_of_compact_support (T.k.fderiv_apply ℝ _)
    --> C : ℝ;  hC : ∀ (x : Cf), ‖dP χ i k x‖ ≤ C
    refine tendsto_integral_of_dominated_convergence (fun x => 2*(1*dP Ψ i k x^2+Ψ x^2*(1^2*C^2))) (fun n => (((U n).dc i k).pow 2).aestronglyMeasurable) ((((i1 i k).const_mul _).add (i0.mul_const _)).const_mul _) (fun n => .of_forall fun x => ?_) (.of_forall fun x => ?_)
    --> n : ℕ;  x : Cf  ⊢ ‖dP (ψ n) i k x ^ 2‖ ≤ 2 * (1 * dP Ψ i k x ^ 2 + Ψ x ^ 2 * (1 ^ 2 * C ^ 2))
    · rw [Real.norm_of_nonneg (sq_nonneg _),e]; refine add_sq_le.trans ?_
      --> ⊢ 2 * ((χ (t n • x) * dP Ψ i k x) ^ 2 + (Ψ x * (t n * dP χ i k (t n • x))) ^ 2) ≤ …
      simp only [mul_pow]; rw [←sq_abs (dP χ _ _ _)]
      --> ⊢ 2 * (χ (t n • x) ^ 2 * dP Ψ i k x ^ 2 + Ψ x ^ 2 * (t n ^ 2 * |dP χ i k (t n • x)| ^ 2)) ≤ …
      have := b (t n•x); have := (t1 n).1.le; have := (t1 n).2.le; have : |dP χ i k (t n•x)| ≤ C := hC _
      gcongr
    --> x : Cf  ⊢ Tendsto (fun n => dP (ψ n) i k x ^ 2) atTop (𝓝 (dP Ψ i k x ^ 2))
    · simpa [e,z] using (((lim T.s.continuous x).mul_const (dP Ψ i k x)).add ((t0.mul (lim (T.dc i k) x)).const_mul (Ψ x))).pow 2
  --> ⊢ Tendsto (fun n => ∫ (x : Cf), V x * ψ n x ^ 2) atTop (𝓝 (∫ (x : Cf), V x * Ψ x ^ 2))
  · refine tendsto_integral_of_dominated_convergence _ (fun n => ((U n).i2 c).1) i2.norm (fun n => .of_forall fun x => ?_) (.of_forall fun x => ?_)
    --> n : ℕ;  x : Cf  ⊢ ‖V x * ψ n x ^ 2‖ ≤ ‖V x * Ψ x ^ 2‖
    · simp only [ψ,mul_pow,norm_mul,Real.norm_of_nonneg (sq_nonneg _)]; /-> ⊢ ‖V x‖ * (χ (t n • x) ^ 2 * Ψ x ^ 2) ≤ ‖V x‖ * Ψ x ^ 2 -/ exact mul_le_mul_of_nonneg_left (mul_le_of_le_one_left (sq_nonneg _) (b _)) (norm_nonneg _)
    --> x : Cf  ⊢ Tendsto (fun n => V x * ψ n x ^ 2) atTop (𝓝 (V x * Ψ x ^ 2))
    · simpa [z] using (((lim T.s.continuous x).mul_const (Ψ x)).pow 2).const_mul (V x)
abbrev Pm := Equiv.Perm (Fin 20)
lemma exG {I : Type} [Fintype I] (p : I → Prop) : ∃ s : Finset I, ∀ i, i∈s ↔ p i := by classical exact ⟨univ.filter p,by simp⟩
def Gm : Finset Pm := (exG fun σ : Pm => ∀ l, (σ l).1<10 ↔ l.1<10).choose
lemma mG {σ} : σ∈Gm ↔ ∀ l, (σ l).1<10 ↔ l.1<10 := (exG fun σ : Pm => ∀ l, (σ l).1<10 ↔ l.1<10).choose_spec σ
def sg (σ : Pm) : ℝ := ((Equiv.Perm.sign σ:ℤ):ℝ)
lemma sg1 (σ) : sg σ*sg σ=1 := by unfold sg; rcases Int.units_eq_one_or (Equiv.Perm.sign σ) with h|h <;> simp [h]
lemma sg2 (σ) {i j} (h : i≠j) : sg (σ*Equiv.swap i j)= -sg σ := by simp [sg,h]
lemma Gsw {σ} (h : σ∈Gm) (i j) : σ*Equiv.swap i j∈Gm ↔ (i.1<10 ↔ j.1<10) := by
  simp only [mG,Equiv.Perm.mul_apply,mG.1 h]
  --> ⊢ (∀ (l : Fin 20), ↑((Equiv.swap i j) l) < 10 ↔ ↑l < 10) ↔ (↑i < 10 ↔ ↑j < 10)
  exact ⟨fun p => by simpa using p j,fun p l => by grind⟩
lemma agree {σ τ : Pm} {i j} (h : ∀ l, l≠i → l≠j → σ l=τ l) : τ=σ ∨ τ=σ*Equiv.swap i j := by
  obtain ⟨ρ,rfl⟩ : ∃ ρ, τ=σ*ρ := ⟨σ⁻¹*τ,by simp⟩
  --> ⊢ σ * ρ = σ ∨ σ * ρ = σ * Equiv.swap i j
  have h (l) (a : l≠i) (b : l≠j) : ρ l=l := (σ.injective (h l a b)).symm
  have a : ρ i=i ∨ ρ i=j := by by_contra! n; /-> n : ρ i ≠ i ∧ ρ i ≠ j  ⊢ False -/ exact n.1 (ρ.injective (h _ n.1 n.2))
  have b : ρ j=i ∨ ρ j=j := by by_contra! n; /-> n : ρ j ≠ i ∧ ρ j ≠ j  ⊢ False -/ exact n.2 (ρ.injective (h _ n.1 n.2))
  have c : ρ i=ρ j → i=j := fun h => ρ.injective h
  rcases a with a|a
  --> a : ρ i = i
  · left; /-> ⊢ σ * ρ = σ -/ exact Equiv.ext fun l => congrArg σ (show ρ l=l by grind)
  --> a : ρ i = j
  · right; congr 1; /-> ⊢ ρ = Equiv.swap i j -/ exact Equiv.ext fun l => by grind
lemma hprod {n} {f : Fin n → Space → ℝ} {c : Fin n → ℝ} (H : ∀ k, HI (f k) (c k)) : HI (fun x : Fin n → Space => ∏ k, f k (x k)) (∏ k, c k) :=
  ⟨Integrable.fintype_prod fun k => (H k).i,by rw [integral_fintype_prod_volume_eq_prod]; simp only [(H _).e]⟩
def Sl (u : Pm → Fin 20 → S) (x : Cf) := ∑ σ∈Gm, sg σ*∏ l, u σ l (x l)
lemma Sls (u) : ContDiff ℝ (⊤:ℕ∞) (Sl u) := ContDiff.sum fun σ _ => contDiff_const.mul (contDiff_prod fun l _ => ((u σ l).smooth _).comp (contDiff_apply ℝ _ l))
lemma Slq {u : Pm → Fin 20 → S} {V : Cf → ℝ} {I : Pm → Pm → ℝ} (H : ∀ σ τ, HI (fun x => V x*∏ l, u σ l (x l)*u τ l (x l)) (I σ τ)) : HI (fun x => V x*Sl u x^2) (∑ σ∈Gm, ∑ τ∈Gm, sg σ*sg τ*I σ τ) :=
  (HI.sum _ fun σ _ => HI.sum _ fun τ _ => (H σ τ).mul (sg σ*sg τ)).c (fun x => by
    --> ⊢ V x * Sl u x ^ 2 = ∑ i ∈ Gm, ∑ i_1 ∈ Gm, sg i * sg i_1 * (V x * ∏ l, (u i l) (x l) * (u i_1 l) (x l))
    rw [Sl,sq,sum_mul_sum]; simp only [mul_sum,prod_mul_distrib]; exact sum_congr rfl fun _ _ => sum_congr rfl fun _ _ => by ring) rfl
def Ps (φ : Fin 20 → S) := Sl fun σ l => φ (σ l)
lemma PsP (φ) : Pauli 10 (Ps φ) := fun i j h p x => by
  --> ⊢ Ps φ (x ∘ ⇑(Equiv.swap i j)) = -Ps φ x
  simp only [Ps,Sl,←sum_neg_distrib]
  --> ⊢ ∑ x_1 ∈ Gm, sg x_1 * ∏ x_2, (φ (x_1 x_2)) ((x ∘ ⇑(Equiv.swap i j)) x_2) = ∑ x_1 ∈ Gm, -(sg x_1 * ∏ x_2, (φ (x_1 x_2)) (x x_2))
  refine sum_nbij' (·*Equiv.swap i j) (·*Equiv.swap i j) (fun σ m => (Gsw m i j).2 p) (fun σ m => (Gsw m i j).2 p) (by simp) (by simp) fun σ _ => ?_
  --> σ : Pm;  x✝ : σ ∈ Gm
  --> ⊢ sg σ * ∏ x_1, (φ (σ x_1)) ((x ∘ ⇑(Equiv.swap i j)) x_1) = -(sg (σ * Equiv.swap i j) * ∏ x_1, (φ ((σ * Equiv.swap i j) x_1)) (x x_1))
  rw [sg2 σ h,←Equiv.prod_comp (Equiv.swap i j)]; /-> ⊢ sg σ * ∏ i_1, (φ (σ ((Equiv.swap i j) i_1))) ((x ∘ ⇑(Equiv.swap i j)) ((Equiv.swap i j) i_1)) = -(-sg σ * …) -/ simp
lemma PsD (φ i k x) : dP (Ps φ) i k x=Sl (fun σ l => if l=i then D k (φ (σ l)) else φ (σ l)) x := by
  apply fdl ((Sls _).differentiable (by simp) x)
  --> ⊢ HasDerivAt (fun t => Sl (fun σ l => φ (σ l)) (x + t • Pi.single i (ek k))) (Sl … x) 0
  refine HasDerivAt.fun_sum fun σ _ => HasDerivAt.const_mul _ ?_
  --> σ : Pm;  x✝ : σ ∈ Gm
  --> ⊢ HasDerivAt (fun t => ∏ l, ((fun σ l => φ (σ l)) σ l) ((x + t • Pi.single i (ek k)) l)) (∏ l, (… σ l) (x l)) 0
  simp only [Fin.prod_univ_succAbove _ i,Pi.add_apply,Pi.smul_apply,Pi.single_apply,Fin.succAbove_ne,if_true,if_false,smul_zero,add_zero]
  --> ⊢ HasDerivAt (fun t => (φ (σ i)) (x i + t • ek k) * ∏ x_1, (φ (σ (i.succAbove x_1))) (x (i.succAbove x_1))) (((D k) (φ (σ i))) (x i) * ∏ x_1, (φ (σ (i.succAbove x_1))) (x (i.succAbove x_1))) 0
  exact HasDerivAt.mul_const ((φ (σ i)).differentiableAt.hasFDerivAt.hasLineDerivAt _) _
lemma pr2 (K : S) (f : Fin 20 → S) (i : Fin 20) (j : Fin 19) : HI (fun x : Cf => K (x i-x (i.succAbove j))*∏ l, f l (x l)) (ip (f i) (cv K (f (i.succAbove j)))*∏ l : Fin 18, ∫ y, f (i.succAbove (j.succAbove l)) y) := by
  have I : Integrable fun x : Cf => K (x i-x (i.succAbove j))*∏ l, f l (x l) := (hprod fun l => hi (f l).integrable).i.bdd_mul (Continuous.aestronglyMeasurable (by fun_prop)) (.of_forall fun x => K.norm_le_seminorm ℝ _)
  refine ⟨I,?_⟩
  --> ⊢ ∫ (x : Cf), … = … * …
  rw [(slice i I).2,ipe,←integral_mul_const]; congr 1; ext y
  --> y : Space
  --> ⊢ ∫ (z : Fin 19 → Space), K (i.insertNth y z i - i.insertNth y z (i.succAbove j)) * ∏ l, (f l) (i.insertNth y z l) = (f i) y * ((cv K) (f (i.succAbove j))) y * …
  have := integral_fintype_prod_volume_eq_prod (fun (l : Fin 19) t => (if l=j then K (y-t) else 1)*f (i.succAbove l) t)
  --> this : ∫ (x : Fin 19 → Space), ∏ i_1, (if i_1 = j then K (y - x i_1) else 1) * (f (i.succAbove i_1)) (x i_1) = ∏ i_1, ∫ (x : Space), (if i_1 = j then K (y - x) else 1) * (f (i.succAbove i_1)) x
  simp only [Fin.prod_univ_succAbove _ i,Fin.prod_univ_succAbove _ j,Fin.succAbove_ne,if_true,if_false,one_mul,Fin.insertNth_apply_same,Fin.insertNth_apply_succAbove] at this ⊢
  --> this : ∫ (x : Fin 19 → Space), K (y - x j) * (f (i.succAbove j)) (x j) * ∏ x_1, (f (i.succAbove (j.succAbove x_1))) (x (j.succAbove x_1)) = (∫ (x : Space), K (y - x) * (f (i.succAbove j)) x) * ∏ x, ∫ (x_1 : Space), (f (i.succAbove (j.succAbove x))) x_1
  --> ⊢ ∫ (z : Fin 19 → Space), K (y - z j) * ((f i) y * ((f (i.succAbove j)) (z j) * ∏ i_1, (f (i.succAbove (j.succAbove i_1))) (z (j.succAbove i_1)))) = …
  rw [mul_assoc,cva,←this,←integral_const_mul]; congr 1; ext z; /-> z : Fin 19 → Space  ⊢ … = (f i) y * (K (y - z j) * (f (i.succAbove j)) (z j) * ∏ x, (f (i.succAbove (j.succAbove x))) (z (j.succAbove x))) -/ ring
section
variable {φ : Fin 20 → S} (O : ∀ a b : Fin 20, (a.1<10 ↔ b.1<10) → ip (φ a) (φ b)=if a=b then 1 else 0)
include O
lemma orth {σ τ} (a : σ∈Gm) (b : τ∈Gm) (l) : ip (φ (σ l)) (φ (τ l))=if σ l=τ l then 1 else 0 := O _ _ ((mG.1 a l).trans (mG.1 b l).symm)
lemma Sl1 (i) (L : S → S) (w : Space → ℝ) (o : S → S → ℝ) (H : ∀ f h, HI (fun y => w y*(L f y*L h y)) (o f h)) : HI (fun x => w (x i)*Sl (fun σ l => if l=i then L (φ (σ l)) else φ (σ l)) x^2) (∑ σ∈Gm, o (φ (σ i)) (φ (σ i))) := by
  refine (Slq (V:=fun x => w (x i)) (I:=fun σ τ => ∏ l, if l=i then o (φ (σ l)) (φ (τ l)) else ip (φ (σ l)) (φ (τ l))) fun σ τ => ?_).c (fun _ => rfl) (sum_congr rfl fun σ a => ?_)
  --> σ τ : Pm
  --> ⊢ HI (fun x => w (x i) * ∏ l, (if l = i then L (φ (σ l)) else φ (σ l)) (x l) * (if l = i then L (φ (τ l)) else φ (τ l)) (x l)) (∏ l, if l = i then o (φ (σ l)) (φ (τ l)) else (ip (φ (σ l))) (φ (τ l)))
  · refine (hprod (f:=fun l y => if l=i then w y*(L (φ (σ l)) y*L (φ (τ l)) y) else φ (σ l) y*φ (τ l) y) fun l => ?_).c (fun x => ?_) rfl
    --> l : Fin 20
    --> ⊢ HI (fun y => if l = i then w y * ((L (φ (σ l))) y * (L (φ (τ l))) y) else (φ (σ l)) y * (φ (τ l)) y) (if l = i then o (φ (σ l)) (φ (τ l)) else (ip (φ (σ l))) (φ (τ l)))
    · split_ifs; /-> h✝ : l = i  ⊢ HI (fun y => w y * ((L (φ (σ l))) y * (L (φ (τ l))) y)) (o (φ (σ l)) (φ (τ l))) -/ exacts [H _ _,iph _ _]
    --> x : Fin 20 → Space
    --> ⊢ … = ∏ k, if k = i then w (x k) * ((L (φ (σ k))) (x k) * (L (φ (τ k))) (x k)) else (φ (σ k)) (x k) * (φ (τ k)) (x k)
    · simp only [Fin.prod_univ_succAbove _ i,Fin.succAbove_ne,if_true,if_false,mul_assoc]
  --> σ : Pm;  a : σ ∈ Gm
  --> ⊢ o (φ (σ i)) (φ (σ i)) = ∑ τ ∈ Gm, sg σ * sg τ * ∏ l, if l = i then o (φ (σ l)) (φ (τ l)) else (ip (φ (σ l))) (φ (τ l))
  · rw [sum_eq_single_of_mem σ a]
    --> ⊢ o (φ (σ i)) (φ (σ i)) = sg σ * sg σ * ∏ l, if l = i then o (φ (σ l)) (φ (σ l)) else (ip (φ (σ l))) (φ (σ l))
    · simp [sg1,orth O a a]
    --> ⊢ ∀ b ∈ Gm, b ≠ σ → (sg σ * sg b * ∏ l, if l = i then o (φ (σ l)) (φ (b l)) else (ip (φ (σ l))) (φ (b l))) = 0
    · intro τ b n
      --> τ : Pm;  b : τ ∈ Gm;  n : τ ≠ σ
      --> ⊢ (sg σ * sg τ * ∏ l, if l = i then o (φ (σ l)) (φ (τ l)) else (ip (φ (σ l))) (φ (τ l))) = 0
      obtain ⟨l,p,q⟩ : ∃ l, l≠i ∧ σ l≠τ l := by
        by_contra! h; /-> h : ∀ (l : Fin 20), l ≠ i → σ l = τ l  ⊢ False -/ exact n ((agree (j:=i) fun l p _ => h l p).elim id fun h => by rw [h,Equiv.swap_self]; /-> h : τ = σ * Equiv.swap i i  ⊢ σ * Equiv.refl (Fin 20) = σ -/ rfl)
      rw [prod_eq_zero (mem_univ l) (by simp [p,q,orth O a b]),mul_zero]
def Ex (K f h : S) (p : Prop) [Decidable p] := ip (ml f f) (cv K (ml h h))-if p then ip (ml f h) (cv K (ml h f)) else 0
lemma Sl2 (K : S) {i j} (n : j≠i) : HI (fun x => K (x i-x j)*Ps φ x^2) (∑ σ∈Gm, Ex K (φ (σ i)) (φ (σ j)) ((σ i).1<10 ↔ (σ j).1<10)) := by
  obtain ⟨m,e⟩ := Fin.exists_succAbove_eq n
  --> m : Fin 19;  e : i.succAbove m = j
  refine (Slq (u:=fun σ l => φ (σ l)) fun σ τ => pr2 K (fun l => ml (φ (σ l)) (φ (τ l))) i m).c (fun x => by rw [e]; rfl) (sum_congr rfl fun σ a => ?_)
  --> σ : Pm;  a : σ ∈ Gm
  --> ⊢ … = ∑ τ ∈ Gm, sg σ * sg τ * ((ip ((ml (φ (σ i))) (φ (τ i)))) ((cv K) ((ml (φ (σ (i.succAbove m)))) (φ (τ (i.succAbove m))))) * ∏ l, ∫ (y : Space), ((ml (φ (σ (i.succAbove (m.succAbove l))))) (φ (τ (i.succAbove (m.succAbove l))))) y)
  have ne : σ*Equiv.swap i j≠σ := by simpa using n.symm
  have n2 (l) : i.succAbove (m.succAbove l)≠j := by simp [←e]
  trans ∑ τ∈Gm, ((if τ=σ then ip (ml (φ (σ i)) (φ (σ i))) (cv K (ml (φ (σ j)) (φ (σ j)))) else 0)-if τ=σ*Equiv.swap i j then ip (ml (φ (σ i)) (φ (σ j))) (cv K (ml (φ (σ j)) (φ (σ i)))) else 0)
  --> ⊢ … = ∑ τ ∈ Gm, ((if τ = σ then (ip ((ml (φ (σ i))) (φ (σ i)))) ((cv K) ((ml (φ (σ j))) (φ (σ j)))) else 0) - if τ = σ * Equiv.swap i j then (ip ((ml (φ (σ i))) (φ (σ j)))) ((cv K) ((ml (φ (σ j))) (φ (σ i)))) else 0)
  · simp only [Ex,sum_sub_distrib,sum_ite_eq',a,Gsw a,mG.1 a,if_true]
  --> ⊢ ∑ τ ∈ Gm, ((if τ = σ then (ip ((ml (φ (σ i))) (φ (σ i)))) ((cv K) ((ml (φ (σ j))) (φ (σ j)))) else 0) - if τ = σ * Equiv.swap i j then (ip ((ml (φ (σ i))) (φ (σ j)))) ((cv K) ((ml (φ (σ j))) (φ (σ i)))) else 0) = …
  refine sum_congr rfl fun τ b => ?_
  --> τ : Pm;  b : τ ∈ Gm  ⊢ (long)
  simp only [mla,←ipe,orth O a b,e]
  --> ⊢ … = sg σ * sg τ * ((ip ((ml (φ (σ i))) (φ (τ i)))) ((cv K) ((ml (φ (σ j))) (φ (τ j)))) * ∏ l, if σ (i.succAbove (m.succAbove l)) = τ (i.succAbove (m.succAbove l)) then 1 else 0)
  by_cases p : τ=σ
  --> p : τ = σ
  · rw [p,if_neg ne.symm]; /-> ⊢ (if σ = σ then … else 0) - 0 = sg σ * sg σ * ((ip ((ml (φ (σ i))) (φ (σ i)))) ((cv K) ((ml (φ (σ j))) (φ (σ j)))) * ∏ l, if σ (i.succAbove (m.succAbove l)) = σ (i.succAbove (m.succAbove l)) then 1 else 0) -/ simp [sg1]
  --> p : ¬τ = σ
  by_cases q : τ=σ*Equiv.swap i j
  --> q : τ = σ * Equiv.swap i j
  · rw [if_neg p]; /-> ⊢ (0 - if τ = σ * Equiv.swap i j then (ip ((ml (φ (σ i))) (φ (σ j)))) ((cv K) ((ml (φ (σ j))) (φ (σ i)))) else 0) = sg σ * sg τ * ((ip ((ml (φ (σ i))) (φ (τ i)))) ((cv K) ((ml (φ (σ j))) (φ (τ j)))) * ∏ l, if σ (i.succAbove (m.succAbove l)) = τ (i.succAbove (m.succAbove l)) then 1 else 0) -/ simp [q,sg2 σ n.symm,sg1,Equiv.swap_apply_of_ne_of_ne (Fin.succAbove_ne _ _) (n2 _)]
  --> q : ¬τ = σ * Equiv.swap i j
  obtain ⟨l,u,v,w⟩ : ∃ l, l≠i ∧ l≠j ∧ σ l≠τ l := by by_contra! h; /-> h : ∀ (l : Fin 20), l ≠ i → l ≠ j → σ l = τ l  ⊢ False -/ exact (agree h).elim p q
  obtain ⟨l,rfl⟩ := Fin.exists_succAbove_eq u
  --> l : Fin 19;  u : i.succAbove l ≠ i;  v : i.succAbove l ≠ j;  w : σ (i.succAbove l) ≠ τ (i.succAbove l)
  obtain ⟨l,rfl⟩ := Fin.exists_succAbove_eq (show l≠m from fun h => v (h ▸ e))
  --> l : Fin 18;  u : i.succAbove (m.succAbove l) ≠ i;  v : i.succAbove (m.succAbove l) ≠ j
  --> w : σ (i.succAbove (m.succAbove l)) ≠ τ (i.succAbove (m.succAbove l))
  rw [prod_eq_zero (mem_univ l) (if_neg w)]; /-> ⊢ … = sg σ * sg τ * (… * 0) -/ simp [p,q]
omit O in
lemma avg (f : Fin 20 → ℝ) : ∑ i, ∑ σ∈Gm, f (σ i)=#Gm*∑ i, f i := by rw [sum_comm]; /-> ⊢ ∑ y ∈ Gm, ∑ x, f (y x) = ↑(#Gm) * ∑ i, f i -/ simp only [Equiv.sum_comp,sum_const,nsmul_eq_mul]
def Vb (U K : S) (c : ℝ) (x : Cf) := c+1/2*∑ i, ∑ j∈univ.erase i, K (x i-x j)-∑ i, U (x i)
omit O in
lemma Vbc (U K c) : Continuous (Vb U K c) := by unfold Vb; /-> ⊢ Continuous fun x => c + 1 / 2 * ∑ i, ∑ j ∈ univ.erase i, K (x i - x j) - ∑ i, U (x i) -/ fun_prop
lemma slater (U K : S) (c κ : ℝ) (H : ∀ ψ, Tf ψ → Pauli 10 ψ → 0 ≤ κ*∑ i, KE ψ i+∫ x, Vb U K c x*ψ x^2) :
    0 ≤ κ*∑ i, ∑ k, ip (D k (φ i)) (D k (φ i))+c+1/2*∑ i, ∑ j, Ex K (φ i) (φ j) (i.1<10 ↔ j.1<10)-∑ i, ip U (ml (φ i) (φ i)) := by
  have a := Sl1 O 0 id (fun _ => 1) (fun f h => ip f h) (by simpa using iph)
  --> a : HI (fun x => 1 * Sl (fun σ l => if l = 0 then id (φ (σ l)) else φ (σ l)) x ^ 2) (∑ σ ∈ Gm, (ip (φ (σ 0))) (φ (σ 0)))
  have b (i k) := Sl1 O i (D k) (fun _ => 1) (fun f h => ip (D k f) (D k h)) (fun f h => by simpa using iph (D k f) (D k h))
  --> b : ∀ (i : Fin 20) (k : Fin 3), HI (fun x => 1 * Sl (fun σ l => if l = i then (D k) (φ (σ l)) else φ (σ l)) x ^ 2) (∑ σ ∈ Gm, (ip ((D k) (φ (σ i)))) ((D k) (φ (σ i))))
  have d (i) := Sl1 O i id U (fun f h => ip U (ml f h)) fun f h => iph U (ml f h)
  --> d : ∀ (i : Fin 20), HI (fun x => U (x i) * Sl (fun σ l => if l = i then id (φ (σ l)) else φ (σ l)) x ^ 2) (∑ σ ∈ Gm, (ip U) ((ml (φ (σ i))) (φ (σ i))))
  simp only [id,ite_self,one_mul,←PsD,O _ _ Iff.rfl,if_true,sum_const,nsmul_eq_mul,mul_one] at a b d
  --> a : HI (fun x => Sl (fun σ l => φ (σ l)) x ^ 2) ↑(#Gm)
  --> b : ∀ (i : Fin 20) (k : Fin 3), HI (fun x => dP (Ps φ) i k x ^ 2) …
  --> d : ∀ (i : Fin 20), HI (fun x => U (x i) * Sl (fun σ l => φ (σ l)) x ^ 2) …
  have v := (((a.mul c).add ((HI.sum univ fun i _ => HI.sum (univ.erase i) fun j h => Sl2 O K (ne_of_mem_erase h)).mul (1/2))).sub (HI.sum univ fun i _ => d i)).c (h:=fun x => Vb U K c x*Ps φ x^2) (fun x => by simp only [←sum_mul,Vb,Ps]; ring) rfl
  --> v : HI (fun x => Vb U K c x * Ps φ x ^ 2) (c * ↑(#Gm) + 1 / 2 * ∑ i, ∑ i_1 ∈ univ.erase i, ∑ σ ∈ Gm, Ex K (φ (σ i)) (φ (σ i_1)) (↑(σ i) < 10 ↔ ↑(σ i_1) < 10) - ∑ i, ∑ σ ∈ Gm, (ip U) ((ml (φ (σ i))) (φ (σ i))))
  have h := cutoff (Ψ:=Ps φ) (Sls _) (PsP φ) a.i (fun i k => (b i k).i) (Vbc U K c) v.i κ H
  --> h : 0 ≤ κ * ∑ i, KE (Ps φ) i + ∫ (x : Cf), Vb U K c x * Ps φ x ^ 2
  have k : ∑ i, KE (Ps φ) i=#Gm*∑ i, ∑ k, ip (D k (φ i)) (D k (φ i)) := by
    rw [←avg]; simp only [KE,(b _ _).e]; /-> ⊢ ∑ i, ∑ x, ∑ σ ∈ Gm, (ip ((D x) (φ (σ i)))) ((D x) (φ (σ i))) = ∑ i, ∑ σ ∈ Gm, ∑ k, (ip ((D k) (φ (σ i)))) ((D k) (φ (σ i))) -/ exact sum_congr rfl fun _ _ => sum_comm
  have e (i) : ∑ j∈univ.erase i, ∑ σ∈Gm, Ex K (φ (σ i)) (φ (σ j)) ((σ i).1<10 ↔ (σ j).1<10)=∑ σ∈Gm, ∑ j, Ex K (φ (σ i)) (φ j) ((σ i).1<10 ↔ j.1<10) := by
    rw [sum_erase _ (by simp [Ex]),sum_comm]; /-> ⊢ ∑ y ∈ Gm, ∑ x, Ex K (φ (y i)) (φ (y x)) (↑(y i) < 10 ↔ ↑(y x) < 10) = … -/ exact sum_congr rfl fun σ _ => Equiv.sum_comp σ fun j => Ex K (φ (σ i)) (φ j) ((σ i).1<10 ↔ j.1<10)
  rw [v.e,k] at h; simp only [e] at h
  --> h : 0 ≤ κ * (↑(#Gm) * ∑ i, ∑ k, (ip ((D k) (φ i))) ((D k) (φ i))) + (c * ↑(#Gm) + 1 / 2 * ∑ x, ∑ σ ∈ Gm, ∑ j, Ex K (φ (σ x)) (φ j) (↑(σ x) < 10 ↔ ↑j < 10) - ∑ i, ∑ σ ∈ Gm, (ip U) ((ml (φ (σ i))) (φ (σ i))))
  rw [avg fun i => ip U (ml (φ i) (φ i)),avg fun i => ∑ j, Ex K (φ i) (φ j) (i.1<10 ↔ j.1<10)] at h
  --> h : 0 ≤ … + (c * ↑(#Gm) + 1 / 2 * (↑(#Gm) * ∑ i, ∑ j, Ex K (φ i) (φ j) (↑i < 10 ↔ ↑j < 10)) - ↑(#Gm) * ∑ i, (ip U) ((ml (φ i)) (φ i)))
  have p : (0:ℝ)<#Gm := Nat.cast_pos.2 (card_pos.2 ⟨1,mG.2 fun _ => Iff.rfl⟩)
  apply le_of_mul_le_mul_left _ p; /-> ⊢ ↑(#Gm) * 0 ≤ ↑(#Gm) * (… - ∑ i, (ip U) ((ml (φ i)) (φ i))) -/ linarith
end
lemma alp (i) : 0<al i := Real.exp_pos _
lemma gap (i) : 0<ga i := Real.exp_pos _
lemma wcp (i) : 0<wc i := Real.exp_pos _
def Xp (i : ℕ) : Space := WithLp.toLp 2 fun k => XX i k
def Rn (i : ℕ) : Space := WithLp.toLp 2 fun k => nuc i k
lemma dde (i j) : d2 (Xp i) (Xp j)=dd i j := by rw [d2s,dd,sum_range]; /-> ⊢ ∑ k, ((Xp i).ofLp k - (Xp j).ofLp k) ^ 2 = ∑ i_1, (XX i ↑i_1 - XX j ↑i_1) ^ 2 -/ rfl
lemma dne (i j) : d2 (Rn i) (Rn j)=dn i j := by rw [d2s,dn,sum_range]; /-> ⊢ ∑ k, ((Rn i).ofLp k - (Rn j).ofLp k) ^ 2 = ∑ i_1, (nuc i ↑i_1 - nuc j ↑i_1) ^ 2 -/ rfl
def bs (i) := gs (al i) (Xp i)
def W : S := ∑ i∈range nw, wc i•bs i
def GK (x : Space) : S := ∑ i∈range 8, gc i•gs (ga i) x
def G := cv (GK 0)
lemma Wa (x) : W x=∑ i∈range nw, wc i*g (al i) (Xp i) x := by simp [W,bs,gsa (alp _)]
lemma W0 (x) : 0 ≤ W x := by rw [Wa]; /-> ⊢ 0 ≤ ∑ i ∈ range nw, wc i * g (al i) (Xp i) x -/ exact sum_nonneg fun i _ => (mul_pos (wcp i) (gpos ..)).le
macro "lin" : tactic => `(tactic| simp only [map_sum,map_smul,LinearMap.sum_apply,LinearMap.smul_apply,ContinuousLinearMap.sum_apply,ContinuousLinearMap.smul_apply,smul_eq_mul])
def Bf := ip.compl₂ G
def Wf := ip.compl₂ (ml W).toLinearMap
def Qf := Wf.compl₁₂ G G
lemma Bfe (f h) : Bf f h=ip f (G h) := rfl
lemma Wfe (f h) : Wf f h=ip f (ml W h) := rfl
lemma Qfe (f h) : Qf f h=Wf (G f) (G h) := rfl
lemma Wfs (f h) : Wf f h=Wf h f := by rw [Wfe,←ipm,ipc,Wfe]
def Hm : S →L[ℝ] S := (-0.4984:ℝ)•lap+(0.93:ℝ)•ContinuousLinearMap.id ℝ S-ml W
lemma Hme (f) : Hm f=(-0.4984:ℝ)•lap f+(0.93:ℝ)•f-ml W f := rfl
def qf := ip.comp Hm.toLinearMap
lemma qfe (f h) : qf f h= -0.4984*ip (lap f) h+0.93*ip f h-Wf f h := by simp [qf,Hme,Wfe,ipm]
lemma qfd (u) : qf u u=0.4984*∑ k, ip (D k u) (D k u)+0.93*ip u u-ip u (ml W u) := by rw [qfe,←ipls,ipl,Wfe]; /-> ⊢ -0.4984 * -∑ k, (ip ((D k) u)) ((D k) u) + 0.93 * (ip u) u - (ip u) ((ml W) u) = … -/ ring
lemma SSe (i j) : ip (bs i) (bs j)=SS i j := by rw [SS,←dde]; /-> ⊢ (ip (bs i)) (bs j) = ov (al i) (al j) (d2 (Xp i) (Xp j)) -/ exact l0i (alp i) (alp j) _ _
lemma LLe (i j) : ip (lap (bs i)) (bs j)=LL i j := by rw [LL,←dde]; /-> ⊢ (ip (lap (bs i))) (bs j) = l1 (al i) (al j) (d2 (Xp i) (Xp j)) -/ exact l1i (alp i) (alp j) _ _
lemma WWe (i j) : Wf (bs i) (bs j)=WW i j := by rw [Wfe,W]; lin; /-> ⊢ ∑ x ∈ range nw, wc x * (ip (bs i)) ((ml (bs x)) (bs j)) = WW i j -/ simp only [bs,l3i (alp _) (alp _) (alp _),dde,WW]
lemma LWe (i j) : ip (lap (bs i)) (ml W (bs j))=LW i j := by rw [W]; lin; /-> ⊢ ∑ x ∈ range nw, wc x * (ip (lap (bs i))) ((ml (bs x)) (bs j)) = LW i j -/ simp only [bs,lti (alp _) (alp _) (alp _),dde,LW]
lemma W2e (i j) : ip (ml W (bs i)) (ml W (bs j))=W2 i j := by
  have e (f) : ml W f=∑ i∈range nw, wc i•ml (bs i) f := by rw [W]; /-> ⊢ (ml (∑ i ∈ range nw, wc i • bs i)) f = ∑ i ∈ range nw, wc i • (ml (bs i)) f -/ lin
  rw [e,e,bil]; /-> ⊢ ∑ i_1 ∈ range nw, wc i_1 * ∑ j_1 ∈ range nw, wc j_1 * (ip ((ml (bs i_1)) (bs i))) ((ml (bs j_1)) (bs j)) = W2 i j -/ simp only [bs,l4i (alp _) (alp _) (alp _) _ _ _ (alp _),dde,W2,four,ad]
lemma FFe (i j) : FF i j=ip (Hm (bs i)) (Hm (bs j)) := by
  have e : l2 (al i) (al j) (dd i j)=ip (lap (bs i)) (lap (bs j)) := by rw [←dde]; /-> ⊢ l2 (al i) (al j) (d2 (Xp i) (Xp j)) = (ip (lap (bs i))) (lap (bs j)) -/ exact (l2i (alp i) (alp j) _ _).symm
  simp only [FF,e,←SSe,←LLe,←WWe,←LWe,←W2e,Wfe,Hme,map_add,map_sub,map_smul,LinearMap.add_apply,LinearMap.sub_apply,LinearMap.smul_apply,smul_eq_mul]
  rw [ipc (lap (bs j)),ipc (lap (bs j)),ipm W (bs i) (bs j)]; ring
lemma Gb (i) : G (bs i)=∑ k∈range 8, cz i k•gs (ca i k) (Xp i) := by rw [G,GK]; lin; /-> ⊢ ∑ x ∈ range 8, gc x • (cv (gs (ga x) 0)) (bs i) = ∑ k ∈ range 8, cz i k • gs (ca i k) (Xp i) -/ simp only [bs,cvg (gap _) (alp _),smul_smul,cz,ca]
lemma twoe {a s b} (ha : 0<a) (hs : 0< s) (hb : 0<b) (A B) : ip (gs a A) (cv (gs s 0) (gs b B))=two a s b (d2 A B) := by
  rw [cvg hs hb,map_smul,l0i ha (by positivity)]; /-> ⊢ NN (s + b) • ov a (s * b / (s + b)) (d2 A B) = two a s b (d2 A B) -/ rfl
lemma BMe (i j) : Bf (bs (1270+i)) (bs (1270+j))=BM i j := by rw [Bfe,G,GK]; lin; /-> ⊢ ∑ x ∈ range 8, gc x * (ip (bs (1270 + i))) ((cv (gs (ga x) 0)) (bs (1270 + j))) = BM i j -/ simp only [bs,twoe (alp _) (gap _) (alp _),dde,BM]
lemma Q0e (i j) : Q0 i j=Qf (bs i) (bs j) := by
  have p (i k) : 0<ca i k := div_pos (mul_pos (gap _) (alp _)) (add_pos (gap _) (alp _))
  rw [Qfe,Gb,Gb,bil]; simp only [Wfe,W]; lin; simp only [bs,l3i (p _ _) (p _ _) (alp _),dde,Q0]
  --> ⊢ ∑ k ∈ range 8, cz i k * ∑ l ∈ range 8, cz j l * ∑ m ∈ range nw, T0 (cl i) (cl j) k l m * Real.exp (T1 (cl i) (cl j) k l m * dd i j + T2 (cl i) (cl j) k l m * dd i m + T3 (cl i) (cl j) k l m * dd j m) = ∑ x ∈ range 8, cz i x * ∑ x_1 ∈ range 8, cz j x_1 * ∑ x_2 ∈ range nw, wc x_2 * tri (ca i x) (ca j x_1) (al x_2) (dd i j) (dd i x_2) (dd j x_2)
  have e (i k) : cb (cl i) k=ca i k := rfl
  refine sum_congr rfl fun _ _ => congrArg _ (sum_congr rfl fun _ _ => congrArg _ (sum_congr rfl fun _ _ => ?_))
  --> x✝⁴ : x✝⁵ ∈ range 8;  x✝² : x✝³ ∈ range 8;  x✝ : x✝¹ ∈ range nw
  --> ⊢ T0 (cl i) (cl j) x✝⁵ x✝³ x✝¹ * Real.exp (T1 (cl i) (cl j) x✝⁵ x✝³ x✝¹ * dd i j + T2 (cl i) (cl j) x✝⁵ x✝³ x✝¹ * dd i x✝¹ + T3 (cl i) (cl j) x✝⁵ x✝³ x✝¹ * dd j x✝¹) = wc x✝¹ * tri (ca i x✝⁵) (ca j x✝³) (al x✝¹) (dd i j) (dd i x✝¹) (dd j x✝¹)
  simp only [T0,T1,T2,T3,e,tri]; rw [mul_assoc]; congr 3; /-> ⊢ -(ca i x✝⁵ * ca j x✝³) / (ca i x✝⁵ + ca j x✝³ + al x✝¹) * dd i j + -(ca i x✝⁵ * al x✝¹) / (ca i x✝⁵ + ca j x✝³ + al x✝¹) * dd i x✝¹ + -(ca j x✝³ * al x✝¹) / (ca i x✝⁵ + ca j x✝³ + al x✝¹) * dd j x✝¹ = -(ca i x✝⁵ * ca j x✝³ * dd i j + ca i x✝⁵ * al x✝¹ * dd i x✝¹ + ca j x✝³ * al x✝¹ * dd j x✝¹) / (ca i x✝⁵ + ca j x✝³ + al x✝¹) -/ ring
lemma cy2e {a b c s t u : ℝ} (ha : 0<a) (hb : 0<b) (hc : 0<c) (hs : 0< s) (ht : 0<t) (hu : 0<u) (x y z) : cy2 a b c s t u x y z=cyc a b c s t u x y z := by
  have e {p q r A B C : ℝ} (hp : 0<p) (hq : 0<q) (hr : 0< r) (h : A=B+C) : pi3/(p*q*r)*√(pi3/(p*q*r))*Real.exp A=NN p*NN q*Real.exp B*(NN r*Real.exp C) := by
    have : pi3/(p*q*r)=(√(Real.pi/p)*√(Real.pi/q)*√(Real.pi/r))^2 := by
      rw [mul_pow,mul_pow,Real.sq_sqrt (by positivity),Real.sq_sqrt (by positivity),Real.sq_sqrt (by positivity),pi3]; /-> ⊢ Real.pi ^ 3 / (p * q * r) = Real.pi / p * (Real.pi / q) * (Real.pi / r) -/ ring
    rw [this,Real.sqrt_sq (by positivity),h,Real.exp_add]; simp only [NN]; /-> ⊢ (√(Real.pi / p) * √(Real.pi / q) * √(Real.pi / r)) ^ 2 * (√(Real.pi / p) * √(Real.pi / q) * √(Real.pi / r)) * (Real.exp B * Real.exp C) = √(Real.pi / p) ^ 3 * √(Real.pi / q) ^ 3 * Real.exp B * (√(Real.pi / r) ^ 3 * Real.exp C) -/ ring
  simp only [cy2,cyc,tri]
  exact e (by positivity) (by positivity) (by positivity) (by ring)
lemma QMe (i j) : Qf (bs (1270+i)) (bs (1270+j))=QM i j := by
  simp only [QM,Q1,Q0e,Qfe]; split_ifs; /-> h✝ : j ≤ i  ⊢ (Wf (G (bs (1270 + i)))) (G (bs (1270 + j))) = (Wf (G (bs (1270 + i)))) (G (bs (1270 + j))) -/ exacts [rfl,Wfs _ _,by omega]
lemma TRe : HI (fun x => W x*Bf (ml W (GK x)) (ml W (GK x))) TR := by
  refine (HI.sum (range nw) fun i _ => (HI.sum (range nw) fun j _ => HI.sum (range 8) fun l _ => (HI.sum (range nw) fun k _ => HI.sum (range 8) fun n _ => (HI.sum (range 8) fun m _ => (cyci (alp i) (alp j) (alp k) (gap l) (gap m) (gap n) (Xp i) (Xp j) (Xp k)).mul (gc m)).mul (wc k*gc n)).mul (wc j*gc l)).mul (wc i)).c (fun x => ?_) (by simp only [dde,TR,cy2e (alp _) (alp _) (alp _) (gap _) (gap _) (gap _)])
  --> x : Space
  --> ⊢ … = ∑ i ∈ range nw, wc i * ∑ i_1 ∈ range nw, ∑ i_2 ∈ range 8, wc i_1 * gc i_2 * ∑ i_3 ∈ range nw, ∑ i_4 ∈ range 8, wc i_3 * gc i_4 * ∑ i_5 ∈ range 8, gc i_5 * (g (al i) (Xp i) x * (ip ((ml (gs (al i_1) (Xp i_1))) (gs (ga i_2) x))) ((cv (gs (ga i_5) 0)) ((ml (gs (al i_3) (Xp i_3))) (gs (ga i_4) x))))
  have e : ml W (GK x)=∑ p∈range nw×ˢrange 8, (wc p.1*gc p.2)•ml (bs p.1) (gs (ga p.2) x) := by
    rw [W,sum_product]; lin; rw [GK]; lin; /-> ⊢ ∑ x_1 ∈ range nw, wc x_1 • ∑ x_2 ∈ range 8, gc x_2 • (ml (bs x_1)) (gs (ga x_2) x) = ∑ x_1 ∈ range nw, ∑ x_2 ∈ range 8, (wc x_1 * gc x_2) • (ml (bs x_1)) (gs (ga x_2) x) -/ simp only [smul_sum,smul_smul]
  rw [e,bil,Wa,sum_mul]; simp only [sum_product,Bfe,G,GK,bs]; lin
  --> ⊢ ∑ x_1 ∈ range nw, wc x_1 * g (al x_1) (Xp x_1) x * ∑ x_2 ∈ range nw, ∑ x_3 ∈ range 8, wc x_2 * gc x_3 * ∑ x_4 ∈ range nw, ∑ x_5 ∈ range 8, wc x_4 * gc x_5 * ∑ x_6 ∈ range 8, gc x_6 * (ip ((ml (gs (al x_2) (Xp x_2))) (gs (ga x_3) x))) ((cv (gs (ga x_6) 0)) ((ml (gs (al x_4) (Xp x_4))) (gs (ga x_5) x))) = …
  simp only [mul_left_comm _ (g _ _ x),←mul_sum]; /-> ⊢ … = ∑ x_1 ∈ range nw, g (al x_1) (Xp x_1) x * (wc x_1 * ∑ i ∈ range nw, ∑ i_1 ∈ range 8, wc i * gc i_1 * ∑ i_2 ∈ range nw, ∑ i_3 ∈ range 8, wc i_2 * gc i_3 * ∑ i_4 ∈ range 8, gc i_4 * (ip ((ml (gs (al i) (Xp i))) (gs (ga i_1) x))) ((cv (gs (ga i_4) 0)) ((ml (gs (al i_2) (Xp i_2))) (gs (ga i_3) x)))) -/ exact sum_congr rfl fun _ _ => by ring
lemma Ga (f x) : G f x=ip f (GK x) := by simp [G,cva,ipe,GK,gsa (gap _),gsub,mul_comm]
lemma gre (F : Facts) : (∀ f h, Bf f h=Bf h f) ∧ (∀ f, 0 ≤ Bf f f) ∧ (∀ f, Bf f f=0 → f=0) ∧ ∀ f u, 2*ip u f ≤ 0.4984*∑ k, ip (D k u) (D k u)+0.93*ip u u+(Bf f f+de*ip f f) := by
  have P (x) : 0<fg x := sum_pos (fun _ _ => by unfold gc NN ga; positivity) (by simp)
  refine green (GK 0) (fun p => fg (Real.pi^2*‖p‖^2)) (fun p => ?_) de (fun _ => P _) fun p => ?_
  --> p : Space  ⊢ (ft (GK 0)) p = ↑(fg (Real.pi ^ 2 * ‖p‖ ^ 2))
  · let L : S →ₗ[ℝ] ℂ := {toFun := fun f => ft f p, map_add' := by simp [ft], map_smul' := by simp [ft]}
    change L _=_; rw [GK]; lin
    --> ⊢ ∑ x ∈ range 8, gc x • L (gs (ga x) 0) = ↑(fg (Real.pi ^ 2 * ‖p‖ ^ 2))
    simp only [show ∀ f, L f=ft f p from fun _ => rfl,ftg (gap _),fg,Complex.ofReal_sum,Complex.real_smul,Complex.ofReal_mul,mul_assoc]
  --> p : Space  ⊢ 1 / (1.9936 * (Real.pi ^ 2 * ‖p‖ ^ 2) + 0.93) ≤ fg (Real.pi ^ 2 * ‖p‖ ^ 2) + de
  · have h : 0 ≤ Real.pi^2*‖p‖^2 := by positivity
    generalize Real.pi^2*‖p‖^2=x at h
    --> x : ℝ;  h : 0 ≤ x  ⊢ 1 / (1.9936 * x + 0.93) ≤ fg x + de
    have an : Antitone fg := anti (fun _ => by unfold gc NN ga; positivity) fun _ => one_div_pos.2 (gap _)
    obtain ⟨a,b,c,_⟩ := F.2.2.2.2.2.1
    --> a : ∀ i < 124000, 1 / (1.9936 * gr i + 0.93) ≤ fg (gr (i + 1)) + de;  b : 1 / 0.93 ≤ fg (gr 0) + de
    --> c : 1 / (1.9936 * gr 124000 + 0.93) ≤ de;  right✝ : 0 ≤ de ∧ de * ∑ i ∈ range nw, wc i ≤ 1e-2
    have m {y} (p : 0 ≤ y) (h : y ≤ x) : 1/(1.9936*x+0.93) ≤ 1/(1.9936*y+0.93) := by gcongr
    rcases cell x 124000 with q|q|⟨i,p,q,r⟩
    --> q : x ≤ gr 0
    · have := m le_rfl h; rw [mul_zero,zero_add] at this; /-> this : 1 / (1.9936 * x + 0.93) ≤ 1 / 0.93 -/ linarith [an q]
    --> q : gr 124000 ≤ x
    · linarith [m (grp _).le q,P x]
    --> i : ℕ;  p : i < 124000;  q : gr i ≤ x;  r : x ≤ gr (i + 1)
    · linarith [m (grp _).le q,an r,a i p]
def SV := S
instance : AddCommGroup SV := inferInstanceAs (AddCommGroup S)
instance : Module ℝ SV := inferInstanceAs (Module ℝ S)
lemma trS (F : Facts) (M) (t : Fin M → ℝ) (t0 : ∀ k, 0 ≤ t k) (hv : ∀ k : Fin M, ∃ v : Fin (k+1) → S, Big (fun x => Bf x x) (fun x => Qf x x) v (t k)) : ∑ k, t k^3 ≤ TR := by
  obtain ⟨a,b,c,_⟩ := gre F
  --> a : ∀ (f h : S), (Bf f) h = (Bf h) f;  b : ∀ (f : S), 0 ≤ (Bf f) f
  --> c : ∀ (f : S), (Bf f) f = 0 → f = 0
  --> right✝ : ∀ (f u : S), 2 * (ip u) f ≤ 0.4984 * ∑ k, (ip ((D k) u)) ((D k) u) + 0.93 * (ip u) u + ((Bf f) f + de * (ip f) f)
  let C : InnerProductSpace.Core ℝ SV := {
    inner := fun (f h : S) => Bf f h
    conj_inner_symm := fun f h => a h f
    re_inner_nonneg := b
    add_left := fun (f h k : S) => LinearMap.map_add₂ Bf f h k
    smul_left := fun (f h : S) r => LinearMap.map_smul₂ Bf r f h
    definite := c }
  letI : NormedAddCommGroup SV := C.toNormedAddCommGroup
  letI : InnerProductSpace ℝ SV := .ofCore C.toCore
  let T : S →ₗ[ℝ] S := (ml W).toLinearMap.comp G
  have e (u v : S) : Bf (T u) v=Qf u v := ipm W (G u) (G v)
  have e2 (u : S) (x) : G (T u) x=Bf u (ml W (GK x)) := by rw [Ga,a,Bfe,ipc _ (G u),←ipm]; /-> ⊢ (ip (T u)) (GK x) = (ip ((ml W) (G u))) (GK x) -/ rfl
  simp only [←e] at hv
  --> hv : ∀ (k : Fin M), ∃ v, Big (fun x => (Bf x) x) (fun x => (Bf (T x)) x) v (t k)
  exact trace3 (V:=SV) T (fun x => ml W (GK x)) (fun (u : S) x => G u x) e2 W W0 (fun (u v : S) => (iph (ml W (G u)) (G v)).c (fun x => (mul_assoc _ _ _).symm) rfl) TR TRe M t t0 hv
lemma cnt (F : Facts) (v : Fin 5 → S) : ¬∀ c : Fin 5 → ℝ, c≠0 → qf (∑ i, c i•v i) (∑ i, c i•v i)<0 := fun H => by
  --> ⊢ False
  obtain ⟨_,_,_,_,_,⟨_,_,_,d0,d1⟩,_,_,_,_,hB,hQ,⟨hm,ht⟩,_⟩ := id F
  --> left✝¹¹ : (∀ i < 124000, fn (gr i) ≤ 1 / √(gr (i + 1))) ∧ (∀ j < 55, 1 ≤ na j * gr 123999) ∧ fn 0.0 ≤ 1 / √(gr 0)
  --> left✝¹⁰ : (∀ i < 124000, fs (gr i) ≤ 1 / √(gr (i + 1))) ∧ (∀ j < 31, 1 ≤ sa j * sa j / (sa j + sa j) * gr 123999) ∧ fs 0.0 ≤ 1 / √(gr 0)
  --> left✝⁹ : (∀ i < 124000, 1 / √(gr i) ≤ fe (gr (i + 1)) + 3e-2 + 4e-6 / gr (i + 1)) ∧ 1 * √(gr 0) ≤ 4e-6 ∧ 1 / √(gr 124000) ≤ 3e-2
  --> left✝⁸ : ∀ A < 6, (∀ i < 124000, ZZ A / √(gr i) ≤ fu A (gr (i + 1)) + k0 A + 2e-5 * ZZ A / gr (i + 1)) ∧ ZZ A * √(gr 0) ≤ 2e-5 * ZZ A ∧ ZZ A / √(gr 124000) ≤ k0 A
  --> left✝⁷ : (∀ i < nw, wa i < 6) ∧ ∀ j < 31, 0 ≤ th j ∧ th j ≤ NN (sa j + sa j) / 2
  --> left✝⁶ : ∀ i < 124000, 1 / (1.9936 * gr i + 0.93) ≤ fg (gr (i + 1)) + de
  --> left✝⁵ : 1 / 0.93 ≤ fg (gr 0) + de;  left✝⁴ : 1 / (1.9936 * gr 124000 + 0.93) ≤ de;  d0 : 0 ≤ de
  --> d1 : de * ∑ i ∈ range nw, wc i ≤ 1e-2;  left✝³ : psd 4 fun i j => -AU i j - ↑(if i = j then 1 else 0)
  --> left✝² : -115.820 ≤ low;  left✝¹ : ∀ i < 10, 0 < GN i;  left✝ : upp < -91.175
  --> hB : psd 530 fun i j => ↑(if i = j then 1 else 0) - B3 i j
  --> hQ : psd 530 fun i j => Q3 i j - if i = j then mu i else 0;  right✝ : True
  --> hm : ∀ i < 530, 0 < mu i ∧ ∀ j < i, mu i ≤ mu j
  --> ht : TR < ∑ i ∈ range 530, (if i = 4 then 0.99 else mu i) ^ 3
  rw [sum_range] at ht
  --> ht : TR < ∑ i, (if ↑i = 4 then 0.99 else mu ↑i) ^ 3
  refine ht.not_ge (trS F 530 _ (fun k => by split_ifs; exacts [by norm_num,(hm k k.2).1.le]) ?_)
  --> ⊢ ∀ (k : Fin 530), ∃ v, Big (fun x => (Bf x) x) (fun x => (Qf x) x) v (if ↑k = 4 then 0.99 else mu ↑k)
  rintro ⟨k,hk⟩; dsimp only; split_ifs with h
  --> k : ℕ;  hk : k < 530;  h : k = 4  ⊢ ∃ v, Big (fun x => (Bf x) x) (fun x => (Qf x) x) v 0.99
  · subst h
    --> hk : 4 < 530
    refine ⟨fun i => ml W (v i),fun c hc => ?_⟩
    --> c : Fin (4 + 1) → ℝ;  hc : c ≠ 0
    --> ⊢ 0 < (fun x => (Qf x) x) (∑ i, c i • (fun i => (ml W) (v i)) i) ∧ 0.99 * (fun x => (Bf x) x) (∑ i, c i • (fun i => (ml W) (v i)) i) ≤ (fun x => (Qf x) x) (∑ i, c i • (fun i => (ml W) (v i)) i)
    have h := H c hc
    --> h : (qf (∑ i, c i • v i)) (∑ i, c i • v i) < 0
    have e : ∑ i, c i•ml W (v i)=ml W (∑ i, c i•v i) := by lin
    dsimp only; rw [e]; generalize ∑ i, c i•v i=u at h
    --> u : S;  h : (qf u) u < 0
    --> ⊢ 0 < (Qf ((ml W) u)) ((ml W) u) ∧ 0.99 * (Bf ((ml W) u)) ((ml W) u) ≤ (Qf ((ml W) u)) ((ml W) u)
    have a := (gre F).2.2.2 (ml W u) u
    --> a : 2 * (ip u) ((ml W) u) ≤ 0.4984 * ∑ k, (ip ((D k) u)) ((D k) u) + 0.93 * (ip u) u + ((Bf ((ml W) u)) ((ml W) u) + de * (ip ((ml W) u)) ((ml W) u))
    have b := ((iph (ml W u) (ml W u)).mul de).le ((iph u (ml W u)).mul 0.01) (.of_forall fun x => by
      --> x : Space  ⊢ de * (((ml W) u) x * ((ml W) u) x) ≤ 1e-2 * (u x * ((ml W) u) x)
      have p : de*W x ≤ 0.01 := le_trans (mul_le_mul_of_nonneg_left (by rw [Wa]; exact sum_le_sum fun i _ => mul_le_of_le_one_right (wcp i).le (gle (alp i) _ _)) d0) d1
      have := mul_le_mul_of_nonneg_right p (mul_nonneg (W0 x) (sq_nonneg (u x)))
      --> this : de * W x * (W x * u x ^ 2) ≤ 1e-2 * (W x * u x ^ 2)
      simp only [mla]; /-> ⊢ de * (W x * u x * (W x * u x)) ≤ 1e-2 * (u x * (W x * u x)) -/ linarith)
    --> b : de * (ip ((ml W) u)) ((ml W) u) ≤ 1e-2 * (ip u) ((ml W) u)
    have p (f) : 0 ≤ Wf f f := (iph f (ml W f)).nn fun x => by rw [mla]; /-> f : S;  x : Space  ⊢ 0 ≤ f x * (W x * f x) -/ linarith [mul_nonneg (W0 x) (sq_nonneg (f x))]
    have q := p (G (ml W u)-(0.99:ℝ)•u)
    --> q : 0 ≤ (Wf (G ((ml W) u) - 0.99 • u)) (G ((ml W) u) - 0.99 • u)
    have r : Wf u (G (ml W u))=Bf (ml W u) (ml W u) := (ipm _ _ _).symm
    simp only [map_sub,map_smul,LinearMap.sub_apply,LinearMap.smul_apply,smul_eq_mul] at q
    --> q : 0 ≤ (Wf (G ((ml W) u))) (G ((ml W) u)) - 0.99 * (Wf u) (G ((ml W) u)) - 0.99 * ((Wf (G ((ml W) u))) u - 0.99 * (Wf u) u)
    rw [Wfs (G _) u,r] at q; rw [qfd] at h; rw [Qfe]
    --> h : 0.4984 * ∑ k, (ip ((D k) u)) ((D k) u) + 0.93 * (ip u) u - (ip u) ((ml W) u) < 0
    --> q : 0 ≤ (Wf (G ((ml W) u))) (G ((ml W) u)) - 0.99 * (Bf ((ml W) u)) ((ml W) u) - 0.99 * ((Bf ((ml W) u)) ((ml W) u) - 0.99 * (Wf u) u)
    --> ⊢ 0 < (Wf (G ((ml W) u))) (G ((ml W) u)) ∧ 0.99 * (Bf ((ml W) u)) ((ml W) u) ≤ (Wf (G ((ml W) u))) (G ((ml W) u))
    have := p u; have := Wfe u u
    --> this✝ : 0 ≤ (Wf u) u;  this : (Wf u) u = (ip u) ((ml W) u)
    constructor <;> linarith
  --> k : ℕ;  hk : k < 530;  h : ¬k = 4  ⊢ ∃ v, Big (fun x => (Bf x) x) (fun x => (Qf x) x) v (mu k)
  · let u (i : ℕ) := ∑ l∈range 540, CC i l•bs (1270+l)
    have b (i j) : Bf (u i) (u j)=B3 i j := by simp only [u,bil,BMe,B3,B2]
    have q (i j) : Qf (u i) (u j)=Q3 i j := by simp only [u,bil,QMe,Q3,Q2]
    clear_value u
    refine ⟨fun i => u i,fun c hc => ?_⟩
    --> c : Fin (k + 1) → ℝ;  hc : c ≠ 0
    --> ⊢ 0 < (fun x => (Qf x) x) (∑ i, c i • (fun i => u ↑i) i) ∧ mu k * (fun x => (Bf x) x) (∑ i, c i • (fun i => u ↑i) i) ≤ (fun x => (Qf x) x) (∑ i, c i • (fun i => u ↑i) i)
    simp only [bil,b,q]
    --> ⊢ 0 < ∑ x, c x * ∑ x_1, c x_1 * Q3 ↑x ↑x_1 ∧ mu k * ∑ x, c x * ∑ x_1, c x_1 * B3 ↑x ↑x_1 ≤ ∑ x, c x * ∑ x_1, c x_1 * Q3 ↑x ↑x_1
    have b := psdf hB hk c
    --> b : 0 ≤ ∑ i, c i * ∑ j, c j * (↑(if ↑i = ↑j then 1 else 0) - B3 ↑i ↑j)
    have q := psdf hQ hk c
    --> q : 0 ≤ ∑ i, c i * ∑ j, c j * (Q3 ↑i ↑j - if ↑i = ↑j then mu ↑i else 0)
    simp only [mul_sub,sum_sub_distrib,Fin.val_inj,Nat.cast_ite,Nat.cast_one,Nat.cast_zero,mul_ite,mul_zero,mul_one,sum_ite_eq,mem_univ,if_true,←sq,sub_nonneg] at b q
    --> b : ∑ x, c x * ∑ x_1, c x_1 * B3 ↑x ↑x_1 ≤ ∑ x, c x ^ 2
    --> q : ∑ x, c x * (c x * mu ↑x) ≤ ∑ x, c x * ∑ x_1, c x_1 * Q3 ↑x ↑x_1
    have r : mu k*∑ i, c i^2 ≤ ∑ i, c i*(c i*mu i) := by
      rw [mul_sum]; refine sum_le_sum fun i _ => ?_
      --> i : Fin (k + 1);  x✝ : i ∈ univ  ⊢ mu k * c i ^ 2 ≤ c i * (c i * mu ↑i)
      have : mu k ≤ mu i := (Nat.lt_succ_iff_lt_or_eq.1 i.2).elim ((hm k hk).2 i) fun h => by rw [h]
      linarith [mul_le_mul_of_nonneg_right this (sq_nonneg (c i))]
    exact ⟨(mul_pos (hm k hk).1 (sqp hc)).trans_le (r.trans q),(mul_le_mul_of_nonneg_left b (hm k hk).1.le).trans (r.trans q)⟩
lemma oneb (F : Facts) : ∃ f : Fin 4 → S, (∀ a, ip (f a) (f a)=FU a) ∧ ∀ u, -∑ a, ip (f a) u^2 ≤ qf u u := by
  let u (i : ℕ) := ∑ l∈range 170, CL i l•bs (800+l)
  refine ⟨fun a => Hm (u a),fun a => ?_,lehm qf (fun a b => by rw [qfe,qfe,Wfs,ipc a b,←ipls,ipc a]) (fun a : Fin 4 => u a) (fun c => ?_) (cnt F)⟩
  --> a : Fin 4  ⊢ (ip ((fun a => Hm (u ↑a)) a)) ((fun a => Hm (u ↑a)) a) = FU ↑a
  · have e (i j) : FM i j=ip (Hm (bs (800+i))) (Hm (bs (800+j))) := by simp only [FM,F1,FFe]; split_ifs; /-> h✝ : j ≤ i  ⊢ (ip (Hm (bs (800 + i)))) (Hm (bs (800 + j))) = (ip (Hm (bs (800 + i)))) (Hm (bs (800 + j))) -/ exacts [rfl,ipc _ _,by omega]
    simp only [u,map_sum Hm,map_smul Hm,bil,FU,e]
  --> c : Fin 4 → ℝ  ⊢ (qf (∑ i, c i • u ↑i)) (∑ i, c i • u ↑i) ≤ -∑ i, c i ^ 2
  · have e (i j) : qf (u i) (u j)=AU i j := by simp only [u,bil]; /-> ⊢ ∑ i_1 ∈ range 170, CL i i_1 * ∑ j_1 ∈ range 170, CL j j_1 * (qf (bs (800 + i_1))) (bs (800 + j_1)) = AU i j -/ simp only [AU,AM,qfe,LLe,SSe,WWe]
    have b := psdf F.2.2.2.2.2.2.1 le_rfl c
    --> b : 0 ≤ ∑ i, c i * ∑ j, c j * (-AU ↑i ↑j - ↑(if ↑i = ↑j then 1 else 0))
    rw [bil]; simp only [e]
    --> ⊢ ∑ x, c x * ∑ x_1, c x_1 * AU ↑x ↑x_1 ≤ -∑ i, c i ^ 2
    simp only [mul_sub,sum_sub_distrib,Fin.val_inj,Nat.cast_ite,Nat.cast_one,Nat.cast_zero,mul_ite,mul_zero,mul_one,sum_ite_eq,mem_univ,if_true,←sq,mul_neg,sum_neg_distrib] at b
    --> b : 0 ≤ -∑ x, c x * ∑ x_1, c x_1 * AU ↑x ↑x_1 - ∑ x, c x ^ 2
    linarith
lemma sap (j) : 0< sa j := Real.exp_pos _
lemma swp (j) : 0< sw j := Real.exp_pos _
lemma sbp (j k) : 0< sb j k := Real.exp_pos _
lemma ph0 (j A x) : 0 ≤ ph j A x := by unfold ph qq ov NN; /-> ⊢ 0 ≤ ∑ k ∈ range 7, Real.exp (lq j A k) * (√(Real.pi / (sa j + sb j k)) ^ 3 * Real.exp (-(sa j * sb j k / (sa j + sb j k)) * x)) -/ positivity
lemma ons (j) (h0 : 0 ≤ th j) (h1 : th j ≤ NN (sa j+sa j)/2) (x : Cf) : ∑ i, ∑ A∈range 6, max (ph j A (d2 (x i) (Rn A))-th j) 0 ≤ 1/2*∑ i, ∑ l∈univ.erase i, ov (sa j) (sa j) (d2 (x i) (x l))+(DD j/2+20*(NN (sa j+sa j)/2-th j)) := by
  obtain ⟨σ,s1,s2⟩ : ∃ σ : S, ip σ σ=DD j ∧ ∀ y, ip (gs (sa j) y) σ=∑ A∈range 6, ph j A (d2 y (Rn A)) := by
    refine ⟨∑ A∈range 6, (1:ℝ)•∑ k∈range 7, qq j A k•gs (sb j k) (Rn A),?_,fun y => ?_⟩
    --> ⊢ (ip (∑ A ∈ range 6, 1 • ∑ k ∈ range 7, qq j A k • gs (sb j k) (Rn A))) (∑ A ∈ range 6, 1 • ∑ k ∈ range 7, qq j A k • gs (sb j k) (Rn A)) = DD j
    · simp only [bil,one_mul,l0i (sbp _ _) (sbp _ _),dne,DD]
    --> y : Space
    --> ⊢ (ip (gs (sa j) y)) (∑ A ∈ range 6, 1 • ∑ k ∈ range 7, qq j A k • gs (sb j k) (Rn A)) = ∑ A ∈ range 6, ph j A (d2 y (Rn A))
    · lin; /-> ⊢ ∑ x ∈ range 6, 1 * ∑ x_1 ∈ range 7, qq j x x_1 * (ip (gs (sa j) y)) (gs (sb j x_1) (Rn x)) = ∑ A ∈ range 6, ph j A (d2 y (Rn A)) -/ simp only [one_mul,l0i (sap _) (sbp _ _),ph]
  have ex (i) : ∃ c : ℝ, 0 ≤ c ∧ c ≤ 1 ∧ ∑ A∈range 6, max (ph j A (d2 (x i) (Rn A))-th j) 0 ≤ c*ip (gs (sa j) (x i)) σ-c*c*NN (sa j+sa j)/2+(NN (sa j+sa j)/2-th j) := by
    have m (f : ℕ → ℝ) (p : ∀ A, 0 ≤ f A) (n) : ∑ A∈range n, max (f A-th j) 0 ≤ max (∑ A∈range n, f A-th j) 0 := by
      induction n with
      --> ⊢ ∑ A ∈ range 0, max (f A - th j) 0 ≤ max (∑ A ∈ range 0, f A - th j) 0
      | zero => simp
      | succ n h =>
        --> h : ∑ A ∈ range n, max (f A - th j) 0 ≤ max (∑ A ∈ range n, f A - th j) 0
        --> ⊢ ∑ A ∈ range (n + 1), max (f A - th j) 0 ≤ max (∑ A ∈ range (n + 1), f A - th j) 0
        have := p n; have := sum_nonneg (s:=range n) fun i _ => p i
        --> this✝ : 0 ≤ f n;  this : 0 ≤ ∑ i ∈ range n, f i
        rw [sum_range_succ,sum_range_succ]; refine (add_le_add h le_rfl).trans ?_
        --> ⊢ max (∑ A ∈ range n, f A - th j) 0 + max (f n - th j) 0 ≤ max (∑ x ∈ range n, f x + f n - th j) 0
        simp only [max_def]; /-> ⊢ ((if ∑ A ∈ range n, f A - th j ≤ 0 then 0 else ∑ A ∈ range n, f A - th j) + if f n - th j ≤ 0 then 0 else f n - th j) ≤ if ∑ A ∈ range n, f A + f n - th j ≤ 0 then 0 else ∑ A ∈ range n, f A + f n - th j -/ split_ifs <;> linarith
    rw [s2]
    --> ⊢ ∃ c, 0 ≤ c ∧ c ≤ 1 ∧ … ≤ c * ∑ A ∈ range 6, ph j A (d2 (x i) (Rn A)) - c * c * NN (sa j + sa j) / 2 + (NN (sa j + sa j) / 2 - th j)
    rcases le_max_iff.1 (m _ (fun A => ph0 j A (d2 (x i) (Rn A))) 6) with h|h
    --> h : ∑ A ∈ range 6, max (ph j A (d2 (x i) (Rn A)) - th j) 0 ≤ ∑ A ∈ range 6, ph j A (d2 (x i) (Rn A)) - th j
    exacts [⟨1,zero_le_one,le_rfl,by linarith⟩,⟨0,le_rfl,zero_le_one,by linarith⟩]
  choose c c0 c1 h using ex
  --> c : Fin 20 → ℝ;  c0 : ∀ (i : Fin 20), 0 ≤ c i;  c1 : ∀ (i : Fin 20), c i ≤ 1
  --> h : ∀ (i : Fin 20), ∑ A ∈ range 6, max (ph j A (d2 (x i) (Rn A)) - th j) 0 ≤ c i * (ip (gs (sa j) (x i))) σ - c i * c i * NN (sa j + sa j) / 2 + (NN (sa j + sa j) / 2 - th j)
  let u := ∑ i, c i•gs (sa j) (x i)
  have p := (iph (u-σ) (u-σ)).nn fun _ => mul_self_nonneg _
  --> p : 0 ≤ (ip (u - σ)) (u - σ)
  simp only [map_sub,LinearMap.sub_apply] at p; rw [ipc σ u,s1] at p
  --> p : 0 ≤ (ip u) u - (ip u) σ - ((ip u) σ - DD j)
  have a : ip u σ=∑ i, c i*ip (gs (sa j) (x i)) σ := by unfold u; /-> ⊢ (ip (∑ i, c i • gs (sa j) (x i))) σ = ∑ i, c i * (ip (gs (sa j) (x i))) σ -/ lin
  have b : ip u u ≤ ∑ i, (c i*c i*NN (sa j+sa j)+∑ l∈univ.erase i, ov (sa j) (sa j) (d2 (x i) (x l))) := by
    simp only [u,bil,l0i (sap _) (sap _)]; refine sum_le_sum fun i hi => ?_
    --> i : Fin 20;  hi : i ∈ univ
    --> ⊢ c i * ∑ x_1, c x_1 * ov (sa j) (sa j) (d2 (x i) (x x_1)) ≤ c i * c i * NN (sa j + sa j) + …
    rw [mul_sum,←add_sum_erase _ _ hi]; refine add_le_add (by simp [ov,d2,mul_assoc]) (sum_le_sum fun l _ => ?_)
    --> l : Fin 20;  x✝ : l ∈ univ.erase i
    --> ⊢ c i * (c l * ov (sa j) (sa j) (d2 (x i) (x l))) ≤ ov (sa j) (sa j) (d2 (x i) (x l))
    rw [←mul_assoc]; /-> ⊢ c i * c l * ov (sa j) (sa j) (d2 (x i) (x l)) ≤ ov (sa j) (sa j) (d2 (x i) (x l)) -/ exact mul_le_of_le_one_left (by unfold ov NN; positivity) (mul_le_one₀ (c1 _) (c0 _) (c1 _))
  have q := sum_le_sum (s:=univ) fun i _ => h i
  --> q : ∑ i, ∑ A ∈ range 6, max (ph j A (d2 (x i) (Rn A)) - th j) 0 ≤ ∑ i, (c i * (ip (gs (sa j) (x i))) σ - c i * c i * NN (sa j + sa j) / 2 + (NN (sa j + sa j) / 2 - th j))
  rw [sum_add_distrib] at b q; rw [sum_sub_distrib,←sum_div,sum_const,card_fin,nsmul_eq_mul] at q
  --> b : (ip u) u ≤ ∑ x, c x * c x * NN (sa j + sa j) + ∑ x_1, ∑ l ∈ univ.erase x_1, ov (sa j) (sa j) (d2 (x x_1) (x l))
  --> q : … ≤ ∑ x_1, c x_1 * (ip (gs (sa j) (x x_1))) σ - (∑ i, c i * c i * NN (sa j + sa j)) / 2 + ↑20 * (NN (sa j + sa j) / 2 - th j)
  push_cast at q; /-> q : … ≤ … + 20 * (NN (sa j + sa j) / 2 - th j) -/ linarith
lemma nd (x y : Space) : ‖x-y‖=√(d2 x y) := (Real.sqrt_sq (norm_nonneg _)).symm
lemma nue : nuclei=[0,1,2,3,4,5].map fun A => (ZZ A,Rn A) := by
  simp only [nuclei,List.map,List.cons.injEq,Prod.mk.injEq,and_true]
  --> ⊢ (6 = ZZ 0 ∧ !₂[7e-3, -0.493, -0.407] = Rn 0) ∧ (6 = ZZ 1 ∧ !₂[-5e-3, -0.634, 1.736] = Rn 1) ∧ (3 = ZZ 2 ∧ !₂[-12e-3, 0.192, -3.472] = Rn 2) ∧ (3 = ZZ 3 ∧ !₂[8e-3, 2.461, 0.321] = Rn 3) ∧ (1 = ZZ 4 ∧ !₂[-17e-3, 0.877, 2.744] = Rn 4) ∧ 1 = ZZ 5 ∧ !₂[16e-3, -2.076, -1.259] = Rn 5
  repeat' apply And.intro
  --> ⊢ 6 = ZZ 0
  all_goals first | (ext k; fin_cases k <;> norm_num [Rn,nuc]) | norm_num [ZZ]
abbrev Mo := molecule 20 10 nuclei
lemma pote (x : Cf) : Mo.potential x=rep+1/2*∑ i, ∑ j∈univ.erase i, 1/√(d2 (x i) (x j))-∑ i, ∑ A∈range 6, ZZ A*(1/√(d2 (x i) (Rn A))) := by
  have a : nuclearRepulsion nuclei=rep := by simp [nue,nuclearRepulsion,rep,sum_range_succ,nd,dne]; ring
  have b (y : Space) : (nuclei.map fun n => n.1/‖y-n.2‖).sum=∑ A∈range 6, ZZ A*(1/√(d2 y (Rn A))) := by simp [nue,sum_range_succ,nd]; /-> ⊢ ZZ 0 / √(d2 y (Rn 0)) + (ZZ 1 / √(d2 y (Rn 1)) + (ZZ 2 / √(d2 y (Rn 2)) + (ZZ 3 / √(d2 y (Rn 3)) + (ZZ 4 / √(d2 y (Rn 4)) + ZZ 5 / √(d2 y (Rn 5)))))) = ZZ 0 * (√(d2 y (Rn 0)))⁻¹ + ZZ 1 * (√(d2 y (Rn 1)))⁻¹ + ZZ 2 * (√(d2 y (Rn 2)))⁻¹ + ZZ 3 * (√(d2 y (Rn 3)))⁻¹ + ZZ 4 * (√(d2 y (Rn 4)))⁻¹ + ZZ 5 * (√(d2 y (Rn 5)))⁻¹ -/ ring
  have c (f : Fin 20 → Fin 20 → ℝ) (s : ∀ i j, f i j=f j i) : ∑ i, ∑ j∈univ.erase i, f i j=2*∑ i, ∑ j∈Iio i, f i j := by
    have e (i) : ∑ j∈univ.erase i, f i j=∑ j∈Iio i, f i j+∑ j∈Ioi i, f i j := by
      rw [←sum_union (disjoint_Ioi_Iio i).symm]; /-> ⊢ ∑ j ∈ univ.erase i, f i j = ∑ x ∈ Iio i ∪ Ioi i, f i x -/ exact sum_congr (by ext; simp) fun _ _ => rfl
    simp only [e,sum_add_distrib,two_mul,add_right_inj]
    --> ⊢ ∑ x, ∑ j > x, f x j = ∑ x, ∑ j < x, f x j
    rw [sum_comm' (t':=univ) (s':=fun j => Iio j) (by simp)]; /-> ⊢ ∑ y, ∑ x < y, f x y = ∑ x, ∑ j < x, f x j -/ exact sum_congr rfl fun _ _ => sum_congr rfl fun _ _ => s _ _
  rw [c _ fun i j => by rw [d2c]]; simp only [molecule,coulomb,a,b]; simp only [nd,sum_sub_distrib]; /-> ⊢ ∑ x_1, ∑ x_2 < x_1, 1 / √(d2 (x x_1) (x x_2)) - ∑ x_1, ∑ A ∈ range 6, ZZ A * (1 / √(d2 (x x_1) (Rn A))) + rep = rep + 1 / 2 * (2 * ∑ x_1, ∑ x_2 < x_1, 1 / √(d2 (x x_1) (x x_2))) - ∑ x_1, ∑ A ∈ range 6, ZZ A * (1 / √(d2 (x x_1) (Rn A))) -/ ring
lemma Zp (A) : 0<ZZ A := by unfold ZZ; /-> ⊢ 0 < if A < 2 then 6.0 else if A < 4 then 3.0 else 1.0 -/ split_ifs <;> norm_num
lemma aeg : ∀ᵐ x : Cf, (∀ i A, 0<d2 (x i) (Rn A)) ∧ ∀ i, ∀ j∈univ.erase i, 0<d2 (x i) (x j) :=
  (ae_all_iff.2 fun i => ae_all_iff.2 fun A => ae1 i _).and (ae_all_iff.2 fun i => (Filter.eventually_all_finset _).2 fun j h => ae2 (ne_of_mem_erase h))
lemma potl (F : Facts) : ∀ᵐ x : Cf, rep-cst-∑ i, W (x i)-∑ i, ∑ A∈range 6, 0.00002*ZZ A*(1/d2 (x i) (Rn A)) ≤ Mo.potential x := aeg.mono fun x ⟨p,q⟩ => by
  --> ⊢ rep - cst - ∑ i, W (x i) - ∑ i, ∑ A ∈ range 6, 2e-5 * ZZ A * (1 / d2 (x i) (Rn A)) ≤ Mo.potential x
  obtain ⟨-,hs,-,hu,⟨hw,ht⟩,-⟩ := F
  --> hs : (∀ i < 124000, fs (gr i) ≤ 1 / √(gr (i + 1))) ∧ (∀ j < 31, 1 ≤ sa j * sa j / (sa j + sa j) * gr 123999) ∧ fs 0.0 ≤ 1 / √(gr 0)
  --> hu : ∀ A < 6, (∀ i < 124000, ZZ A / √(gr i) ≤ fu A (gr (i + 1)) + k0 A + 2e-5 * ZZ A / gr (i + 1)) ∧ ZZ A * √(gr 0) ≤ 2e-5 * ZZ A ∧ ZZ A / √(gr 124000) ≤ k0 A
  --> hw : ∀ i < nw, wa i < 6;  ht : ∀ j < 31, 0 ≤ th j ∧ th j ≤ NN (sa j + sa j) / 2
  have a := sum_le_sum (s:=univ) fun i _ => sum_le_sum fun j h => minor (f:=fs) (c:=fun j => sw j*NN (sa j+sa j)) (fun j => by unfold sw NN sa; positivity) (a:=fun j => sa j*sa j/(sa j+sa j)) (fun j => by unfold sa; positivity) (by ext; simp only [fs,ov,mul_assoc]) hs (q i j h)
  --> a : ∑ i, ∑ i_1 ∈ univ.erase i, fs (d2 (x i) (x i_1)) ≤ ∑ i, ∑ i_1 ∈ univ.erase i, 1 / √(d2 (x i) (x i_1))
  have an (A) : Antitone (fu A) := fun u v h => by
    --> A : ℕ;  u v : ℝ;  h : u ≤ v  ⊢ fu A v ≤ fu A u
    simp only [fu,ph,ov,neg_mul,wc,al,sw,qq,NN,sa,sb]
    refine add_le_add (sum_le_sum fun i _ => ?_) (by gcongr)
    --> i : ℕ;  x✝ : i ∈ range nw
    --> ⊢ (if wa i = A then Real.exp (lw i) * Real.exp (-(Real.exp (la (cl i)) * v)) else 0) ≤ if wa i = A then Real.exp (lw i) * Real.exp (-(Real.exp (la (cl i)) * u)) else 0
    split_ifs; gcongr; /-> h✝ : ¬wa i = A  ⊢ 0 ≤ 0 -/ rfl
  have b := sum_le_sum (s:=univ) fun i _ => sum_le_sum fun A h => major (an A) (fun _ => by unfold fu wc sw; positivity) (Zp A) (mul_pos (by norm_num) (Zp A)) (hu A (mem_range.1 h)) (p i A)
  --> b : ∑ i, ∑ i_1 ∈ range 6, ZZ i_1 / √(d2 (x i) (Rn i_1)) ≤ ∑ i, ∑ i_1 ∈ range 6, (fu i_1 (d2 (x i) (Rn i_1)) + k0 i_1 + 2e-5 * ZZ i_1 / d2 (x i) (Rn i_1))
  have c := sum_le_sum (s:=range 31) fun j h => mul_le_mul_of_nonneg_left (ons j (ht j (mem_range.1 h)).1 (ht j (mem_range.1 h)).2 x) (swp j).le
  --> c : ∑ i ∈ range 31, sw i * ∑ i_1, ∑ A ∈ range 6, max (ph i A (d2 (x i_1) (Rn A)) - th i) 0 ≤ ∑ i ∈ range 31, sw i * (1 / 2 * ∑ i_1, ∑ l ∈ univ.erase i_1, ov (sa i) (sa i) (d2 (x i_1) (x l)) + (DD i / 2 + 20 * (NN (sa i + sa i) / 2 - th i)))
  have w (y) : ∑ A∈range 6, ∑ i∈range nw, (if wa i=A then wc i*Real.exp (-al i*d2 y (Rn A)) else 0)=W y := by
    rw [sum_comm,Wa]; refine sum_congr rfl fun i h => ?_
    --> i : ℕ;  h : i ∈ range nw
    --> ⊢ (∑ x ∈ range 6, if wa i = x then wc i * Real.exp (-al i * d2 y (Rn x)) else 0) = wc i * g (al i) (Xp i) y
    rw [mem_range] at h; /-> h : i < nw -/ simp [hw i h,g,Xp,XX,h,Rn]
  have sm {J : Type} (s : Fin 20 → Finset J) (f : ℕ → Fin 20 → J → ℝ) : ∑ j∈range 31, sw j*∑ i, ∑ l∈s i, f j i l=∑ i, ∑ l∈s i, ∑ j∈range 31, sw j*f j i l := by
    simp only [mul_sum]; rw [sum_comm]; /-> ⊢ ∑ y, ∑ x ∈ range 31, ∑ i ∈ s y, sw x * f x y i = ∑ i, ∑ l ∈ s i, ∑ j ∈ range 31, sw j * f j i l -/ exact sum_congr rfl fun _ _ => sum_comm
  simp only [mul_add _ (1/2*_ : ℝ),sum_add_distrib,mul_left_comm (sw _) (1/2),←mul_sum _ _ (1/2:ℝ),sm] at c
  --> c : ∑ i, ∑ l ∈ range 6, ∑ j ∈ range 31, sw j * max (ph j l (d2 (x i) (Rn l)) - th j) 0 ≤ 1 / 2 * ∑ i, ∑ l ∈ univ.erase i, ∑ j ∈ range 31, sw j * ov (sa j) (sa j) (d2 (x i) (x l)) + ∑ x ∈ range 31, sw x * (DD x / 2 + 20 * (NN (sa x + sa x) / 2 - th x))
  simp only [fu,sum_add_distrib,w,sum_const,card_fin,nsmul_eq_mul,Nat.cast_ofNat] at b
  --> b : … ≤ ∑ x_1, W (x x_1) + ∑ x_1, ∑ x_2 ∈ range 6, ∑ j ∈ range 31, sw j * max (ph j x_2 (d2 (x x_1) (Rn x_2)) - th j) 0 + 20 * ∑ x ∈ range 6, k0 x + ∑ x_1, ∑ x_2 ∈ range 6, 2e-5 * ZZ x_2 / d2 (x x_1) (Rn x_2)
  simp only [fs] at a
  --> a : ∑ i, ∑ i_1 ∈ univ.erase i, ∑ j ∈ range 31, sw j * ov (sa j) (sa j) (d2 (x i) (x i_1)) ≤ …
  simp only [pote,cst,mul_one_div]; /-> ⊢ rep - (∑ j ∈ range 31, sw j * (DD j / 2 + 20 * (NN (sa j + sa j) / 2 - th j)) + 20 * ∑ A ∈ range 6, k0 A) - ∑ i, W (x i) - ∑ x_1, ∑ x_2 ∈ range 6, 2e-5 * ZZ x_2 / d2 (x x_1) (Rn x_2) ≤ rep + 1 / 2 * ∑ i, ∑ j ∈ univ.erase i, 1 / √(d2 (x i) (x j)) - ∑ x_1, ∑ x_2 ∈ range 6, ZZ x_2 / √(d2 (x x_1) (Rn x_2)) -/ linarith
lemma ene {ψ} (T : Tf ψ) : HI (fun x => Mo.potential x*ψ x^2) (Mo.energy ψ-1/2*∑ i, KE ψ i) := by
  have pc := T.s.continuous
  --> pc : Continuous ψ
  have I {r : Cf → ℝ} (c : Continuous r) (r0 : ∀ x, 0 ≤ r x) (h : Integrable fun x => 1/r x*ψ x^2) : Integrable fun x => 1/√(r x)*ψ x^2 := by
    refine (h.add T.i0).mono' (Measurable.aestronglyMeasurable (by fun_prop)) (.of_forall fun x => ?_)
    --> x : Cf  ⊢ ‖1 / √(r x) * ψ x ^ 2‖ ≤ ((fun x => 1 / r x * ψ x ^ 2) + fun x => ψ x ^ 2) x
    have e : 1/r x=(1/√(r x))^2 := by simp [r0 x]
    rw [Real.norm_of_nonneg (by positivity),Pi.add_apply,e,←add_one_mul]; gcongr ?_*_; /-> ⊢ 1 / √(r x) ≤ (1 / √(r x)) ^ 2 + 1 -/ nlinarith [sq_nonneg (1/√(r x)-1/2)]
  have a := (((hi T.i0).mul rep).add ((HI.sum univ fun i _ => HI.sum (univ.erase i) fun j h => hi (I (r:=fun x => d2 (x i) (x j)) (by unfold d2; fun_prop) (fun _ => sq_nonneg _) (T.hardy i (fun x => x j) (by fun_prop) (by simp [ne_of_mem_erase h]) (ae2 (ne_of_mem_erase h))).choose_spec.1.i)).mul (1/2))).sub (HI.sum univ fun i _ => HI.sum (range 6) fun A _ => (hi (I (r:=fun x => d2 (x i) (Rn A)) (by unfold d2; fun_prop) (fun _ => sq_nonneg _) (T.hardy i (fun _ => Rn A) (by fun_prop) (by simp) (ae1 _ _)).choose_spec.1.i)).mul (ZZ A))
  --> a : HI (fun x => rep * ψ x ^ 2 + 1 / 2 * ∑ i, ∑ i_1 ∈ univ.erase i, 1 / √(d2 (x i) (x i_1)) * ψ x ^ 2 - ∑ i, ∑ i_1 ∈ range 6, ZZ i_1 * (1 / √(d2 (x i) (Rn i_1)) * ψ x ^ 2)) (((rep * ∫ (x : Cf), ψ x ^ 2) + 1 / 2 * ∑ i, ∑ i_1 ∈ univ.erase i, ∫ (x : Cf), 1 / √(d2 (x i) (x i_1)) * ψ x ^ 2) - ∑ i, ∑ i_1 ∈ range 6, ZZ i_1 * ∫ (x : Cf), 1 / √(d2 (x i) (Rn i_1)) * ψ x ^ 2)
  have b := hi (a.c (h:=fun x => Mo.potential x*ψ x^2) (fun x => by simp only [pote,←mul_assoc,←sum_mul]; ring) rfl).i
  --> b : HI (fun x => Mo.potential x * ψ x ^ 2) (∫ (x : Fin 20 → Space), Mo.potential x * ψ x ^ 2)
  have e : Mo.energy ψ=_ := ((((HI.sum univ fun i _ => T.ke i).mul (1/2)).add b).c (fun x => by simp only [kinetic,molecule,dP,ek,←sum_div]; ring) rfl).e
  --> e : Mo.energy ψ = 1 / 2 * ∑ i, KE ψ i + ∫ (x : Fin 20 → Space), Mo.potential x * ψ x ^ 2
  exact b.c (fun _ => rfl) (by linarith)
lemma lower (F : Facts) {ψ} (h : Mo.IsState ψ) : low ≤ Mo.energy ψ := by
  obtain ⟨s,k,P,N⟩ := h
  --> s : ContDiff ℝ (↑⊤) ψ;  k : HasCompactSupport ψ;  P : Mo.Allowed ψ
  --> N : ∫ (x : Fin 20 → Space), ψ x ^ 2 = 1
  have T : Tf ψ := ⟨s,k⟩
  obtain ⟨f,f1,f2⟩ := oneb F
  --> f : Fin 4 → S;  f1 : ∀ (a : Fin 4), (ip (f a)) (f a) = FU ↑a
  --> f2 : ∀ (u : S), -∑ a, (ip (f a)) u ^ 2 ≤ (qf u) u
  have a := T.one N P W f fun u => qfd u ▸ f2 u
  --> a : ∑ i, ∫ (x : Cf), W (x i) * ψ x ^ 2 ≤ 0.4984 * ∑ i, KE ψ i + 18.6 + 2 * ∑ a, (ip (f a)) (f a)
  choose v v1 v2 using fun i A => T.hardy i (fun _ => Rn A) (by fun_prop) (by simp) (ae1 _ _)
  --> v : Fin 20 → ℕ → ℝ;  v1 : ∀ (i : Fin 20) (A : ℕ), HI (fun x => 1 / d2 (x i) (Rn A) * ψ x ^ 2) (v i A)
  --> v2 : ∀ (i : Fin 20) (A : ℕ), v i A ≤ 4 * KE ψ i
  have b := ((((HI.mk T.i0 N).mul (rep-cst)).sub (HI.sum univ fun i _ => hi (T.i2 (V:=fun x => W (x i)) (by fun_prop)))).sub (HI.sum univ fun i _ => HI.sum (range 6) fun A _ => (v1 i A).mul (0.00002*ZZ A))).le (ene T) ((potl F).mono fun x h => by
    --> x : Cf
    --> h : rep - cst - ∑ i, W (x i) - ∑ i, ∑ A ∈ range 6, 2e-5 * ZZ A * (1 / d2 (x i) (Rn A)) ≤ Mo.potential x
    --> ⊢ (rep - cst) * ψ x ^ 2 - ∑ i, W (x i) * ψ x ^ 2 - ∑ i, ∑ i_1 ∈ range 6, 2e-5 * ZZ i_1 * (1 / d2 (x i) (Rn i_1) * ψ x ^ 2) ≤ Mo.potential x * ψ x ^ 2
    simp only [←mul_assoc,←sum_mul,←sub_mul]; /-> ⊢ (rep - cst - ∑ i, W (x i) - ∑ i, ∑ i_1 ∈ range 6, 2e-5 * ZZ i_1 * (1 / d2 (x i) (Rn i_1))) * ψ x ^ 2 ≤ Mo.potential x * ψ x ^ 2 -/ exact mul_le_mul_of_nonneg_right h (sq_nonneg _))
  --> b : ((rep - cst) * 1 - ∑ i, ∫ (x : Cf), W (x i) * ψ x ^ 2) - ∑ i, ∑ i_1 ∈ range 6, 2e-5 * ZZ i_1 * v i i_1 ≤ Mo.energy ψ - 1 / 2 * ∑ i, KE ψ i
  have c : ∑ i, ∑ A∈range 6, 0.00002*ZZ A*v i A ≤ 0.0016*∑ i, KE ψ i := by
    rw [mul_sum]; refine sum_le_sum fun i _ => ?_
    --> i : Fin 20;  x✝ : i ∈ univ  ⊢ ∑ A ∈ range 6, 2e-5 * ZZ A * v i A ≤ 16e-4 * KE ψ i
    norm_num [sum_range_succ,ZZ]; /-> ⊢ 3 / 25000 * v i 0 + 3 / 25000 * v i 1 + 3 / 50000 * v i 2 + 3 / 50000 * v i 3 + 1 / 50000 * v i 4 + 1 / 50000 * v i 5 ≤ 1 / 625 * KE ψ i -/ linarith [v2 i 0,v2 i 1,v2 i 2,v2 i 3,v2 i 4,v2 i 5]
  simp only [f1] at a; rw [low,sum_range]; /-> a : ∑ i, ∫ (x : Cf), W (x i) * ψ x ^ 2 ≤ 0.4984 * ∑ i, KE ψ i + 18.6 + 2 * ∑ x, FU ↑x  ⊢ rep - cst - 18.6 - 2 * ∑ i, FU ↑i ≤ Mo.energy ψ -/ linarith
def ob (c : ℕ → ℝ) : S := ∑ k∈range 70, c k•bs (1200+k)
lemma obi (c d) : ip (ob c) (ob d)=∑ k∈range 70, c k*∑ l∈range 70, d l*SH k l := by simp only [ob,bil,SSe,SH]
lemma obo (F : Facts) {i j} (hi : i<10) (hj : j<10) : ip (ob (CO i)) (ob (CO j))=if i=j then 1 else 0 := by
  have P := F.2.2.2.2.2.2.2.2.1
  --> P : ∀ i < 10, 0 < GN i
  have n (i) : ip (ob (GS i)) (ob (GS i))=GN i := by rw [obi,GN]
  have r (i) : ob (GS i)=ob (CH i)-∑ j∈range i, (ip (ob (GS j)) (ob (CH i))/GN j)•ob (GS j) := by
    simp only [obi,GN]; simp only [ob,smul_sum]; rw [sum_comm (s:=range i),←sum_sub_distrib]; refine sum_congr rfl fun k _ => ?_
    --> k : ℕ;  x✝ : k ∈ range 70
    --> ⊢ GS i k • bs (1200 + k) = CH i k • bs (1200 + k) - ∑ x ∈ range i, ((∑ k ∈ range 70, GS x k * ∑ l ∈ range 70, CH i l * SH k l) / ∑ k ∈ range 70, GS x k * ∑ l ∈ range 70, GS x l * SH k l) • GS x k • bs (1200 + k)
    rw [GS]; /-> ⊢ (CH i k - ∑ j ∈ range i, ((∑ k ∈ range 70, GS j k * ∑ l ∈ range 70, CH i l * SH k l) / ∑ k ∈ range 70, GS j k * ∑ l ∈ range 70, GS j l * SH k l) * GS j k) • bs (1200 + k) = … -/ simp only [sub_smul,sum_smul,smul_smul]
  have o (i) : i<10 → ∀ j< i, ip (ob (GS j)) (ob (GS i))=0 := by
    induction i using Nat.strong_induction_on with | _ i ih => ?_
    --> ih : ∀ m < i, m < 10 → ∀ j < m, (ip (ob (GS j))) (ob (GS m)) = 0
    intro a j b
    --> hj : j✝ < 10;  a : i < 10;  b : j < i
    rw [r i,map_sub]; lin; rw [sum_eq_single_of_mem j (mem_range.2 b),n,div_mul_cancel₀ _ (P j (by omega)).ne',sub_self]
    --> ⊢ ∀ b ∈ range i, b ≠ j → (ip (ob (GS b))) (ob (CH i)) / GN b * (ip (ob (GS j))) (ob (GS b)) = 0
    intro k c d; rw [mem_range] at c
    --> k : ℕ;  c : k < i;  d : k ≠ j
    --> ⊢ (ip (ob (GS k))) (ob (CH i)) / GN k * (ip (ob (GS j))) (ob (GS k)) = 0
    rcases lt_or_gt_of_ne d with d|d
    --> d : k < j
    · rw [ipc (ob (GS j)),ih j b (by omega) k d,mul_zero]
    --> d : j < k
    · rw [ih k c (by omega) j d,mul_zero]
  have e (i) : ob (CO i)=(1/√(GN i))•ob (GS i) := by simp only [ob,CO,smul_sum,smul_smul]
  rw [e,e]; lin
  --> ⊢ 1 / √(GN j) * (1 / √(GN i) * (ip (ob (GS i))) (ob (GS j))) = if i = j then 1 else 0
  rcases lt_trichotomy i j with h|rfl|h
  --> h : i < j
  · simp [o j hj i h,h.ne]
  --> hj : i < 10  ⊢ 1 / √(GN i) * (1 / √(GN i) * (ip (ob (GS i))) (ob (GS i))) = if i = i then 1 else 0
  · have := P i hi; rw [n,if_pos rfl]; field_simp; /-> this : 0 < GN i  ⊢ GN i = √(GN i) ^ 2 -/ rw [Real.sq_sqrt this.le]
  --> h : j < i
  · rw [ipc]; /-> ⊢ 1 / √(GN j) * (1 / √(GN i) * (ip (ob (GS j))) (ob (GS i))) = if i = j then 1 else 0 -/ simp [o i hi j h,h.ne']
def Un : S := ∑ A∈range 6, ZZ A•∑ n∈range 55, nc n•gs (na n) (Rn A)
def Ke : S := ∑ n∈range 12, ec n•gs (ea n) 0
lemma nap (n) : 0<na n := Real.exp_pos _
lemma eap (n) : 0<ea n := Real.exp_pos _
lemma pap (i j) : 0<pa i j := add_pos (alp _) (alp _)
def pb (i j : ℕ) := ml (bs (1200+i)) (bs (1200+j))
lemma pbe (i j) : pb i j=pk i j•gs (pa i j) (WithLp.toLp 2 fun k => px i j k) := by
  ext x; simp only [pb,mla,bs,gsa (alp _),SchwartzMap.smul_apply,gsa (pap _ _),gg (add_pos (alp _) (alp _)),pk,←dde]; /-> x : Space  ⊢ g (al (1200 + i) * al (1200 + j) / (al (1200 + i) + al (1200 + j))) (Xp (1200 + j)) (Xp (1200 + i)) * g (al (1200 + i) + al (1200 + j)) (mid (al (1200 + i)) (al (1200 + j)) (Xp (1200 + i)) (Xp (1200 + j))) x = Real.exp (-(al (1200 + i) * al (1200 + j) / pa i j) * d2 (Xp (1200 + i)) (Xp (1200 + j))) • g (pa i j) (WithLp.toLp 2 fun k => px i j ↑k) x -/ rfl
lemma atte (i j) : ip Un (pb i j)=att i j := by
  rw [ipc,Un]; lin; rw [pbe]; lin; /-> ⊢ ∑ x ∈ range 6, ZZ x * ∑ x_1 ∈ range 55, nc x_1 * (pk i j * (ip (gs (pa i j) (WithLp.toLp 2 fun k => px i j ↑k))) (gs (na x_1) (Rn x))) = att i j -/ simp only [l0i (pap _ _) (nap _),d2s,Rn,att,sum_range (n:=3)]
lemma erie (i j k l) : ip (pb i j) (cv Ke (pb k l))=eri i j k l := by
  rw [pbe,pbe]; lin; rw [Ke]; lin; simp only [twoe (pap _ _) (eap _) (pap _ _),d2s,eri,sum_range (n:=3)]; /-> ⊢ pk k l * (pk i j * ∑ x ∈ range 12, ec x * two (pa i j) (ea x) (pa k l) (∑ x, (px i j ↑x - px k l ↑x) ^ 2)) = pk i j * pk k l * ∑ x ∈ range 12, ec x * two (pa i j) (ea x) (pa k l) (∑ i_1, (px i j ↑i_1 - px k l ↑i_1) ^ 2) -/ ring
lemma den (B : S → S → ℝ) (h : (∀ a b c, B (a+b) c=B a c+B b c) ∧ (∀ (r : ℝ) a b, B (r•a) b=r•B a b) ∧ (∀ a b c, B a (b+c)=B a b+B a c) ∧ ∀ (r : ℝ) a b, B a (r•b)=r•B a b) : ∑ i∈range 10, B (ob (CO i)) (ob (CO i))=∑ k∈range 70, ∑ l∈range 70, PP k l*B (bs (1200+k)) (bs (1200+l)) := by
  have e := bil (range 70) (LinearMap.mk₂ ℝ B h.1 h.2.1 h.2.2.1 h.2.2.2)
  --> e : ∀ (c d : ℕ → ℝ) (u v : ℕ → S), ((LinearMap.mk₂ ℝ B ⋯ ⋯ ⋯ ⋯) (∑ i ∈ range 70, c i • u i)) (∑ i ∈ range 70, d i • v i) = ∑ i ∈ range 70, c i * ∑ j ∈ range 70, d j * ((LinearMap.mk₂ ℝ B ⋯ ⋯ ⋯ ⋯) (u i)) (v j)
  simp only [LinearMap.mk₂_apply] at e
  --> e : ∀ (c d : ℕ → ℝ) (u v : ℕ → S), B (∑ i ∈ range 70, c i • u i) (∑ i ∈ range 70, d i • v i) = ∑ i ∈ range 70, c i * ∑ j ∈ range 70, d j * B (u i) (v j)
  simp only [ob,e,PP,mul_sum,sum_mul,mul_assoc]; rw [sum_comm]; /-> ⊢ ∑ y ∈ range 70, ∑ x ∈ range 10, ∑ i ∈ range 70, CO x y * (CO x i * B (bs (1200 + y)) (bs (1200 + i))) = ∑ x ∈ range 70, ∑ l ∈ range 70, ∑ x_1 ∈ range 10, CO x_1 x * (CO x_1 l * B (bs (1200 + x)) (bs (1200 + l))) -/ exact sum_congr rfl fun _ _ => sum_comm
lemma E2e : E2=2*∑ i∈range 10, ∑ j∈range 10, ip (ml (ob (CO i)) (ob (CO i))) (cv Ke (ml (ob (CO j)) (ob (CO j))))-∑ i∈range 10, ∑ j∈range 10, ip (ml (ob (CO i)) (ob (CO j))) (cv Ke (ml (ob (CO j)) (ob (CO i)))) := by
  have m (f h) : ml f h=ml h f := by ext; /-> x✝ : Space  ⊢ ((ml f) h) x✝ = ((ml h) f) x✝ -/ simp [mul_comm]
  have a (u) := den (fun f h => ip u (cv Ke (ml f h))) (by simp)
  --> a : ∀ (u : S), ∑ i ∈ range 10, (ip u) ((cv Ke) ((ml (ob (CO i))) (ob (CO i)))) = ∑ k ∈ range 70, ∑ l ∈ range 70, PP k l * (ip u) ((cv Ke) ((ml (bs (1200 + k))) (bs (1200 + l))))
  have b (u) := den (fun f h => ip (ml u f) (cv Ke (ml h u))) (by simp)
  --> b : ∀ (u : S), ∑ i ∈ range 10, (ip ((ml u) (ob (CO i)))) ((cv Ke) ((ml (ob (CO i))) u)) = ∑ k ∈ range 70, ∑ l ∈ range 70, PP k l * (ip ((ml u) (bs (1200 + k)))) ((cv Ke) ((ml (bs (1200 + l))) u))
  simp only [a,b]
  --> ⊢ E2 = 2 * ∑ x ∈ range 10, ∑ k ∈ range 70, ∑ l ∈ range 70, PP k l * (ip ((ml (ob (CO x))) (ob (CO x)))) ((cv Ke) ((ml (bs (1200 + k))) (bs (1200 + l)))) - ∑ x ∈ range 10, ∑ k ∈ range 70, ∑ l ∈ range 70, PP k l * (ip ((ml (ob (CO x))) (bs (1200 + k)))) ((cv Ke) ((ml (bs (1200 + l))) (ob (CO x))))
  rw [den (fun f h => ∑ k∈range 70, ∑ l∈range 70, PP k l*ip (ml f h) (cv Ke (ml (bs (1200+k)) (bs (1200+l))))) (by simp [mul_add,sum_add_distrib,mul_sum,mul_left_comm]),den (fun f h => ∑ k∈range 70, ∑ l∈range 70, PP k l*ip (ml f (bs (1200+k))) (cv Ke (ml (bs (1200+l)) h))) (by simp [mul_add,sum_add_distrib,mul_sum,mul_left_comm])]
  --> ⊢ E2 = 2 * ∑ k ∈ range 70, ∑ l ∈ range 70, PP k l * ∑ k_1 ∈ range 70, ∑ l_1 ∈ range 70, PP k_1 l_1 * (ip …) ((cv Ke) ((ml (bs (1200 + k_1))) (bs (1200 + l_1)))) - ∑ k ∈ range 70, ∑ l ∈ range 70, PP k l * ∑ k_1 ∈ range 70, ∑ l_1 ∈ range 70, PP k_1 l_1 * (ip ((ml (bs (1200 + k))) (bs (1200 + k_1)))) ((cv Ke) ((ml (bs (1200 + l_1))) (bs (1200 + l))))
  simp only [E2,←erie,pb,sub_mul,sum_sub_distrib,mul_sum,mul_assoc,sub_right_inj]
  --> ⊢ ∑ x ∈ range 70, ∑ x_1 ∈ range 70, ∑ x_2 ∈ range 70, ∑ x_3 ∈ range 70, PP x x_2 * (PP x_1 x_3 * (ip ((ml (bs (1200 + x))) (bs (1200 + x_1)))) ((cv Ke) ((ml (bs (1200 + x_2))) (bs (1200 + x_3))))) = ∑ x ∈ range 70, ∑ x_1 ∈ range 70, ∑ x_2 ∈ range 70, ∑ i ∈ range 70, PP x x_1 * (PP x_2 i * (ip ((ml (bs (1200 + x))) (bs (1200 + x_2)))) ((cv Ke) ((ml (bs (1200 + i))) (bs (1200 + x_1)))))
  refine sum_congr rfl fun i _ => ?_
  --> i : ℕ;  x✝ : i ∈ range 70
  --> ⊢ ∑ x ∈ range 70, ∑ x_1 ∈ range 70, ∑ x_2 ∈ range 70, PP i x_1 * (PP x x_2 * (ip ((ml (bs (1200 + i))) (bs (1200 + x)))) ((cv Ke) ((ml (bs (1200 + x_1))) (bs (1200 + x_2))))) = ∑ x ∈ range 70, ∑ x_1 ∈ range 70, ∑ i_1 ∈ range 70, PP i x * (PP x_1 i_1 * (ip …) ((cv Ke) ((ml (bs (1200 + i_1))) (bs (1200 + x)))))
  rw [sum_comm]; /-> ⊢ ∑ y ∈ range 70, ∑ x ∈ range 70, ∑ x_1 ∈ range 70, PP i y * (PP x x_1 * … ((cv Ke) ((ml (bs (1200 + y))) (bs (1200 + x_1))))) = … -/ exact sum_congr rfl fun k _ => sum_congr rfl fun j _ => sum_congr rfl fun l _ => by rw [m (bs (1200+k))]
lemma upper (F : Facts) (b) (H : ∀ ψ, Mo.IsState ψ → b ≤ Mo.energy ψ) : b ≤ upp := by
  have A (ψ) (T : Tf ψ) (P : Pauli 10 ψ) (N : ∫ x, ψ x^2=1) : 0 ≤ 0.500152*∑ i, KE ψ i+∫ x, Vb Un Ke (rep+5.7-b) x*ψ x^2 := by
    have h := H ψ ⟨T.s,T.k,P,N⟩
    --> h : b ≤ Mo.energy ψ
    choose! v v1 v2 using fun i j (h : j∈univ.erase i) => T.hardy i (fun x => x j) (by fun_prop) (by simp [ne_of_mem_erase h]) (ae2 (ne_of_mem_erase h))
    --> v : Fin 20 → Fin 20 → ℝ
    --> v1 : ∀ (i j : Fin 20), j ∈ univ.erase i → HI (fun x => 1 / d2 (x i) (x j) * ψ x ^ 2) (v i j)
    --> v2 : ∀ (i j : Fin 20), j ∈ univ.erase i → v i j ≤ 4 * KE ψ i
    have a := (ene T).le (((hi (T.i2 (Vbc Un Ke (rep+5.7-b)))).add ((HI.mk T.i0 N).mul b)).add ((HI.sum univ fun i _ => HI.sum _ (v1 i)).mul 0.000002)) (aeg.mono fun x ⟨p,q⟩ => by
      --> x : Cf
      --> x✝ : (∀ (i : Fin 20) (A : ℕ), 0 < d2 (x i) (Rn A)) ∧ ∀ (i j : Fin 20), j ∈ univ.erase i → 0 < d2 (x i) (x j)
      --> p : ∀ (i : Fin 20) (A : ℕ), 0 < d2 (x i) (Rn A)
      --> q : ∀ (i j : Fin 20), j ∈ univ.erase i → 0 < d2 (x i) (x j)
      --> ⊢ Mo.potential x * ψ x ^ 2 ≤ … + b * ψ x ^ 2 + 2e-6 * ∑ i, ∑ i_1 ∈ univ.erase i, 1 / d2 (x i) (x i_1) * ψ x ^ 2
      simp only [←sum_mul,←mul_assoc,←add_mul]; refine mul_le_mul_of_nonneg_right ?_ (sq_nonneg _)
      --> ⊢ Mo.potential x ≤ Vb Un Ke (rep + 5.7 - b) x + b + 2e-6 * ∑ i, ∑ i_1 ∈ univ.erase i, 1 / d2 (x i) (x i_1)
      have a := sum_le_sum (s:=univ) fun i _ => sum_le_sum fun j h => major (f:=fe) (anti (c:=ec) (fun _ => Real.exp_pos _) eap) (fun _ => by unfold fe ec; positivity) one_pos (by norm_num) F.2.2.1 (q i j h)
      --> a : ∑ i, ∑ i_1 ∈ univ.erase i, 1 / √(d2 (x i) (x i_1)) ≤ ∑ i, ∑ i_1 ∈ univ.erase i, (fe (d2 (x i) (x i_1)) + 3e-2 + 4e-6 / d2 (x i) (x i_1))
      have c := sum_le_sum (s:=univ) fun i _ => sum_le_sum (s:=range 6) fun A _ => mul_le_mul_of_nonneg_left (minor (f:=fn) (c:=nc) (fun _ => Real.exp_pos _) nap rfl F.1 (p i A)) (Zp A).le
      --> c : ∑ i, ∑ i_1 ∈ range 6, ZZ i_1 * fn (d2 (x i) (Rn i_1)) ≤ ∑ i, ∑ i_1 ∈ range 6, ZZ i_1 * (1 / √(d2 (x i) (Rn i_1)))
      have u (y) : Un y=∑ A∈range 6, ZZ A*fn (d2 y (Rn A)) := by simp [Un,fn,gsa (nap _),g]
      have k (y z) : Ke (y-z)=fe (d2 y z) := by simp [Ke,fe,gsa (eap _),g,d2]
      simp only [sum_add_distrib,div_eq_mul_one_div (0.000004:ℝ),←mul_sum,sum_const,card_erase_of_mem (mem_univ _),card_fin,nsmul_eq_mul,Nat.reduceSub,Nat.cast_ofNat] at a
      --> a : … ≤ ∑ x_1, ∑ x_2 ∈ univ.erase x_1, fe (d2 (x x_1) (x x_2)) + 19 * (20 * 3e-2) + 4e-6 * ∑ i, ∑ i_1 ∈ univ.erase i, 1 / d2 (x i) (x i_1)
      simp only [pote,Vb,u,k]; /-> ⊢ rep + 1 / 2 * ∑ i, ∑ j ∈ univ.erase i, 1 / √(d2 (x i) (x j)) - ∑ i, ∑ A ∈ range 6, ZZ A * (1 / √(d2 (x i) (Rn A))) ≤ rep + 5.7 - b + 1 / 2 * ∑ x_1, ∑ x_2 ∈ univ.erase x_1, fe (d2 (x x_1) (x x_2)) - ∑ x_1, ∑ A ∈ range 6, ZZ A * fn (d2 (x x_1) (Rn A)) + b + … -/ linarith)
    --> a : Mo.energy ψ - 1 / 2 * ∑ i, KE ψ i ≤ (∫ (x : Cf), Vb Un Ke (rep + 5.7 - b) x * ψ x ^ 2) + b * 1 + 2e-6 * ∑ i, ∑ i_1 ∈ univ.erase i, v i i_1
    have c := sum_le_sum (s:=univ) fun i _ => sum_le_sum (v2 i)
    --> c : ∑ i, ∑ i_1 ∈ univ.erase i, v i i_1 ≤ ∑ i, ∑ i_1 ∈ univ.erase i, 4 * KE ψ i
    simp only [sum_const,card_erase_of_mem (mem_univ _),card_fin,nsmul_eq_mul,Nat.reduceSub,Nat.cast_ofNat,←mul_sum] at c
    --> c : ∑ i, ∑ i_1 ∈ univ.erase i, v i i_1 ≤ 19 * (4 * ∑ i, KE ψ i)
    linarith
  have B := slater (φ:=fun i => ob (CO (i.1%10))) (fun a b h => by rw [obo F (by omega) (by omega)]; exact if_congr (by omega) rfl rfl) Un Ke (rep+5.7-b) 0.500152 fun ψ T P => by
    --> ψ : Cf → ℝ;  T : Tf ψ;  P : Pauli 10 ψ
    --> ⊢ 0 ≤ 0.500152 * ∑ i, KE ψ i + ∫ (x : Cf), Vb Un Ke (rep + 5.7 - b) x * ψ x ^ 2
    rcases ((hi T.i0).nn fun _ => sq_nonneg _).eq_or_lt with z|z
    --> z : 0 = ∫ (x : Cf), ψ x ^ 2
    · have := (integral_eq_zero_iff_of_nonneg (fun x => sq_nonneg (ψ x)) T.i0).1 z.symm
      --> this : (fun x => ψ x ^ 2) =ᵐ[volume] 0
      have : ψ=0 := (T.s.continuous.ae_eq_iff_eq volume continuous_zero).1 (this.mono fun p hp => by simpa using hp)
      simp [this,KE,dP]
    --> z : 0 < ∫ (x : Cf), ψ x ^ 2
    obtain ⟨c,c0,hc⟩ : ∃ c : ℝ, 0<c^2 ∧ c^2*∫ x, ψ x^2=1 := ⟨(√(∫ x, ψ x^2))⁻¹,by positivity,by simp [z.le,z.ne']⟩
    have := A (fun x => c*ψ x) ⟨contDiff_const.mul T.s,T.k.mul_left⟩ (fun i j p q x => by simp only [P i j p q x,mul_neg]) (by simpa only [mul_pow,integral_const_mul] using hc)
    --> this : 0 ≤ 0.500152 * ∑ i, KE (fun x => c * ψ x) i + ∫ (x : Cf), Vb Un Ke (rep + 5.7 - b) x * (c * ψ x) ^ 2
    have e (i k x) : dP (fun x => c*ψ x) i k x=c*dP ψ i k x := by simp [dP,fderiv_const_mul (T.s.differentiable (by simp) x)]
    simp only [KE,e,mul_pow,mul_left_comm _ (c^2),integral_const_mul,←mul_sum] at this ⊢
    --> this : 0 ≤ c ^ 2 * (0.500152 * ∑ i, ∑ i_1, ∫ (a : Cf), dP ψ i i_1 a ^ 2) + c ^ 2 * ∫ (a : Cf), Vb Un Ke (rep + 5.7 - b) a * ψ a ^ 2
    --> ⊢ 0 ≤ (0.500152 * ∑ i, ∑ k, ∫ (x : Cf), dP ψ i k x ^ 2) + ∫ (x : Cf), Vb Un Ke (rep + 5.7 - b) x * ψ x ^ 2
    apply le_of_mul_le_mul_left _ c0; /-> ⊢ c ^ 2 * 0 ≤ c ^ 2 * (… + …) -/ linarith
  --> B : 0 ≤ 0.500152 * ∑ i, ∑ k, (ip ((D k) (ob (CO (↑i % 10))))) ((D k) (ob (CO (↑i % 10)))) + (rep + 5.7 - b) + 1 / 2 * ∑ i, ∑ j, Ex Ke (ob (CO (↑i % 10))) (ob (CO (↑j % 10))) (↑i < 10 ↔ ↑j < 10) - ∑ i, (ip Un) ((ml (ob (CO (↑i % 10)))) (ob (CO (↑i % 10))))
  have sp (f : ℕ → ℝ) : ∑ i : Fin 20, f i=∑ i∈range 10, (f (i%10)+f (10+i%10)) := by
    rw [←sum_range,sum_range_add f 10 10,←sum_add_distrib]; /-> ⊢ ∑ x ∈ range 10, (f x + f (10 + x)) = ∑ i ∈ range 10, (f (i % 10) + f (10 + i % 10)) -/ exact sum_congr rfl fun i h => by rw [Nat.mod_eq_of_lt (mem_range.1 h)]
  have s1 (f : ℕ → ℝ) : ∑ i : Fin 20, f (i.1%10)=2*∑ i∈range 10, f i := by rw [←sum_range fun i => f (i%10)]; norm_num [sum_range_succ]; /-> ⊢ f 0 + f 1 + f 2 + f 3 + f 4 + f 5 + f 6 + f 7 + f 8 + f 9 + f 0 + f 1 + f 2 + f 3 + f 4 + f 5 + f 6 + f 7 + f 8 + f 9 = 2 * (f 0 + f 1 + f 2 + f 3 + f 4 + f 5 + f 6 + f 7 + f 8 + f 9) -/ ring
  have s2 (f h : ℕ → ℕ → ℝ) : ∑ i : Fin 20, ∑ j : Fin 20, (f (i.1%10) (j.1%10)-if (i.1<10 ↔ j.1<10) then h (i.1%10) (j.1%10) else 0)=2*(2*∑ i∈range 10, ∑ j∈range 10, f i j-∑ i∈range 10, ∑ j∈range 10, h i j) := by
    trans ∑ i∈range 20, ∑ j∈range 20, (f (i%10) (j%10)-if (i<10 ↔ j<10) then h (i%10) (j%10) else 0)
    --> ⊢ … = ∑ i ∈ range 20, ∑ j ∈ range 20, (f (i % 10) (j % 10) - if i < 10 ↔ j < 10 then h (i % 10) (j % 10) else 0)
    · simp only [sum_range]
    --> ⊢ ∑ i ∈ range 20, ∑ j ∈ range 20, (f (i % 10) (j % 10) - if i < 10 ↔ j < 10 then h (i % 10) (j % 10) else 0) = …
    simp only [sum_range_succ,sum_range_zero]; norm_num; ring
  simp only [Ex] at B
  --> B : 0 ≤ … + 1 / 2 * ∑ i, ∑ j, ((ip …) ((cv Ke) ((ml (ob (CO (↑j % 10)))) (ob (CO (↑j % 10))))) - if ↑i < 10 ↔ ↑j < 10 then (ip ((ml (ob (CO (↑i % 10)))) (ob (CO (↑j % 10))))) ((cv Ke) ((ml (ob (CO (↑j % 10)))) (ob (CO (↑i % 10))))) else 0) - ∑ i, (ip Un) ((ml (ob (CO (↑i % 10)))) (ob (CO (↑i % 10))))
  rw [s1 fun i => ∑ k, ip (D k (ob (CO i))) (D k (ob (CO i))),s1 fun i => ip Un (ml (ob (CO i)) (ob (CO i))),s2 (fun i j => ip (ml (ob (CO i)) (ob (CO i))) (cv Ke (ml (ob (CO j)) (ob (CO j))))) (fun i j => ip (ml (ob (CO i)) (ob (CO j))) (cv Ke (ml (ob (CO j)) (ob (CO i))))),←E2e] at B
  --> B : 0 ≤ 0.500152 * (2 * ∑ i ∈ range 10, ∑ k, (ip ((D k) (ob (CO i)))) ((D k) (ob (CO i)))) + (rep + 5.7 - b) + 1 / 2 * (2 * E2) - 2 * ∑ i ∈ range 10, (ip Un) ((ml (ob (CO i))) (ob (CO i)))
  have a := den (fun f h => ip (lap f) h) (by simp)
  --> a : ∑ i ∈ range 10, (ip (lap (ob (CO i)))) (ob (CO i)) = ∑ k ∈ range 70, ∑ l ∈ range 70, PP k l * (ip (lap (bs (1200 + k)))) (bs (1200 + l))
  have c := den (fun f h => ip Un (ml f h)) (by simp)
  --> c : ∑ i ∈ range 10, (ip Un) ((ml (ob (CO i))) (ob (CO i))) = ∑ k ∈ range 70, ∑ l ∈ range 70, PP k l * (ip Un) ((ml (bs (1200 + k))) (bs (1200 + l)))
  simp only [LLe] at a; simp only [←ipls,ipl,sum_neg_distrib] at a
  --> a : -∑ x ∈ range 10, ∑ k, (ip ((D k) (ob (CO x)))) ((D k) (ob (CO x))) = ∑ x ∈ range 70, ∑ x_1 ∈ range 70, PP x x_1 * LL (1200 + x) (1200 + x_1)
  simp only [upp,E1,←atte,pb,mul_sub,sum_sub_distrib,mul_left_comm (PP _ _),←mul_sum]; /-> ⊢ b ≤ 2 * (-0.500152 * ∑ i ∈ range 70, ∑ i_1 ∈ range 70, PP i i_1 * LL (1200 + i) (1200 + i_1)) - 2 * ∑ x ∈ range 70, ∑ x_1 ∈ range 70, PP x x_1 * (ip Un) ((ml (bs (1200 + x))) (bs (1200 + x_1))) + E2 + (rep + 5.7) -/ linarith
theorem main : Facts → Claim (-115.820) ∧ ¬Claim (-91.175) := by
  intro F
  --> F : Facts
  have L : ∀ e∈Mo.energy '' {ψ | Mo.IsState ψ}, low ≤ e := by rintro _ ⟨ψ,h,rfl⟩; /-> ψ : (Fin 20 → Space) → ℝ;  h : ψ ∈ {ψ | Mo.IsState ψ}  ⊢ low ≤ Mo.energy ψ -/ exact lower F h
  have N : ∃ ψ, Mo.IsState ψ := by by_contra! n; /-> n : ∀ (ψ : (Fin 20 → Space) → ℝ), ¬Mo.IsState ψ  ⊢ False -/ linarith [upper F (upp+1) fun ψ h => (n ψ h).elim]
  exact ⟨F.2.2.2.2.2.2.2.1.trans (le_csInf (Set.Nonempty.image _ N) L),fun h => F.2.2.2.2.2.2.2.2.2.1.not_ge (upper F _ fun ψ s => le_trans h (csInf_le ⟨low,L⟩ ⟨ψ,s,rfl⟩))⟩
```
